# Two isomers of C₂H₅BN₂: bounds proved in Lean

## Problem

I want rigorous lower and upper bounds on the ground-state energy of C₂H₅BN₂ at a geometry A minus that at a geometry B, in hartree. A is the molecule C₂H₅BN₂ (SMILES B=NC(=C)N). B is the molecule C₂H₅BN₂ (SMILES CC(=N)B=N). The Hamiltonian is the nonrelativistic Coulomb one, with fixed point nuclei, and each energy includes their repulsion. The Lean file below gives their positions in bohr. Each energy is the infimum over states of every spin.

## Result

The exact value is between -17.9007 and 17.8252.

## The claim in Lean 4

```lean
import Mathlib

open MeasureTheory

abbrev Space := EuclideanSpace ℝ (Fin 3)

/-- `N` quantum particles: their masses, their potential energy, and a condition on their wave function. -/
structure Particles (N : ℕ) where
  mass : Fin N → ℝ
  potential : (Fin N → Space) → ℝ
  Allowed : ((Fin N → Space) → ℝ) → Prop

def Particles.IsState {N : ℕ} (S : Particles N) (ψ : (Fin N → Space) → ℝ) : Prop :=
  ContDiff ℝ (⊤ : ℕ∞) ψ ∧ HasCompactSupport ψ ∧ S.Allowed ψ ∧ ∫ x, ψ x ^ 2 = 1

noncomputable def kinetic {N : ℕ} (mass : Fin N → ℝ) (ψ : (Fin N → Space) → ℝ)
    (x : Fin N → Space) : ℝ :=
  ∑ i, ∑ k, fderiv ℝ ψ x (Pi.single i (EuclideanSpace.single k 1)) ^ 2 / (2 * mass i)

noncomputable def Particles.energy {N : ℕ} (S : Particles N) (ψ : (Fin N → Space) → ℝ) : ℝ :=
  ∫ x, (kinetic S.mass ψ x + S.potential x * ψ x ^ 2)

noncomputable def Particles.groundEnergy {N : ℕ} (S : Particles N) : ℝ :=
  sInf (S.energy '' {ψ | S.IsState ψ})

/-- The Pauli principle for electrons, of which the first `up` have spin up and the rest spin down. -/
def Pauli {N : ℕ} (up : ℕ) (ψ : (Fin N → Space) → ℝ) : Prop :=
  ∀ i j : Fin N, i ≠ j → (i.val < up ↔ j.val < up) → ∀ x, ψ (x ∘ Equiv.swap i j) = -ψ x

/-- The Coulomb energy of electrons at `x`, among nuclei given as (charge, position). -/
noncomputable def coulomb {N : ℕ} (nuclei : List (ℝ × Space)) (x : Fin N → Space) : ℝ :=
  ∑ i, ((∑ j ∈ Finset.Iio i, 1 / ‖x i - x j‖) - (nuclei.map fun n => n.1 / ‖x i - n.2‖).sum)

/-- The Coulomb repulsion of the nuclei, with each pair counted once. -/
noncomputable def nuclearRepulsion : List (ℝ × Space) → ℝ
  | [] => 0
  | n :: rest => (rest.map fun m => n.1 * m.1 / ‖n.2 - m.2‖).sum + nuclearRepulsion rest

/-- `N` electrons, `up` of them with spin up, among fixed nuclei. -/
noncomputable def molecule (N up : ℕ) (nuclei : List (ℝ × Space)) : Particles N where
  mass _ := 1
  potential x := coulomb nuclei x + nuclearRepulsion nuclei
  Allowed := Pauli up

/-- The same particles, with a further condition on their wave function. -/
def Particles.restrict {N : ℕ} (S : Particles N) (P : ((Fin N → Space) → ℝ) → Prop) : Particles N :=
  { S with Allowed := fun ψ => S.Allowed ψ ∧ P ψ }

/-- The same particles, with `V` added to their potential energy. -/
def Particles.perturb {N : ℕ} (S : Particles N) (V : (Fin N → Space) → ℝ) : Particles N :=
  { S with potential := fun x => S.potential x + V x }

/-- The energy levels, by the min-max principle. They are counted from 0, with multiplicity. -/
noncomputable def Particles.level {N : ℕ} (S : Particles N) (k : ℕ) : ℝ :=
  sInf {E | ∃ ψ : Fin (k + 1) → (Fin N → Space) → ℝ, ∀ c : Fin (k + 1) → ℝ, ∑ a, c a ^ 2 = 1 →
    S.IsState (∑ a, c a • ψ a) ∧ S.energy (∑ a, c a • ψ a) ≤ E}

noncomputable def mean {N : ℕ} (f ψ : (Fin N → Space) → ℝ) : ℝ :=
  ∫ x, f x * ψ x ^ 2

/-- The value of `A` in the ground state, or its least value if there are several: the lower limit of
`A ψ` as the energy of `ψ` tends to the lowest. -/
noncomputable def Particles.groundValue {N : ℕ} (S : Particles N) (A : ((Fin N → Space) → ℝ) → ℝ) : ℝ :=
  sSup {a | ∃ ε > 0, ∀ ψ, S.IsState ψ → S.energy ψ ≤ S.groundEnergy + ε → a ≤ A ψ}

noncomputable def geometryA : List (ℝ × Space) :=
  [(5, !₂[0.002, 0.039, -4.163]), (7, !₂[-0.002, 0.114, -1.809]), (6, !₂[-0.004, 0.129, 0.76]),
   (6, !₂[0.025, 2.283, 2.08]), (7, !₂[-0.157, -2.258, 1.859]), (1, !₂[0.026, -0.014, -6.315]),
   (1, !₂[0.03, 2.268, 4.11]), (1, !₂[0.001, 4.079, 1.142]), (1, !₂[0.368, -2.322, 3.688]),
   (1, !₂[0.555, -3.674, 0.8])]

noncomputable def geometryB : List (ℝ × Space) :=
  [(6, !₂[2.349, -2.16, 0]), (6, !₂[0.959, 0.333, 0]), (7, !₂[2.016, 2.473, 0]),
   (5, !₂[-1.958, 0.164, 0]), (7, !₂[-4.285, -0.139, 0]), (1, !₂[1.816, -3.252, -1.661]),
   (1, !₂[4.391, -1.876, 0]), (1, !₂[1.816, -3.252, 1.661]), (1, !₂[3.948, 2.427, 0]),
   (1, !₂[-6.151, -0.245, 0])]

noncomputable def quantity : ℝ :=
  (molecule 36 18 geometryA).groundEnergy
    - (molecule 36 18 geometryB).groundEnergy

def Claim (bound : ℝ) : Prop :=
  bound ≤ quantity
```

## Numerical facts

These assertions were checked in ball arithmetic. The proof assumes them, as the proposition `Facts` about exact real numbers, with their definitions in the namespace `Numerics`. A body of `...` stands for an array in the certificate.

```python
bits = 64
def ov(a: Real, b: Real, d: Real) -> Real:
    q = 1/(a+b)
    return exp(-(a*b*q*d))*(q*sqrt(q))
def KK(v: Real, s: Real) -> Real:
    return 2/sqrt(pi)/sqrt(v)*boys(0,s/v) if s < 0.0000001*v else erf(sqrt(s/v))/sqrt(s)
def dn(i: Nat) -> Nat: ...
def ng(i: Nat) -> Nat: ...
def gr(i: Nat, j: Nat) -> Real: ...
def sh(i: Nat) -> Real: ...
def dsl(i: Nat, j: Nat) -> Real: ...
def dr(i: Nat) -> Real: ...
def vc(i: Nat) -> Real: ...
def dva(i: Nat) -> Real: ...
def wc(i: Nat) -> Real: ...
def dwa(i: Nat) -> Real: ...
nL = dn(0)
nv = dn(1)
nw = dn(2)
zero = real(0)
spi = sqrt(pi)
p32 = sqrt(pi)**3
def pos(x: Real) -> Real:
    return max(x,1/10000000000000000)
@table(nL,3)
def sl(l: Nat, i: Nat) -> Real:
    return pos(dsl(l,i))
v0 = pos(dr(0))
de = dr(1)
gam = abs(dr(2))
def va(i: Nat) -> Real:
    return abs(dva(i))
def wa(i: Nat) -> Real:
    return abs(dwa(i))
def sq3(x: Real, y: Real, z: Real) -> Real:
    return x*x+y*y+z*z
def w2(a: Nat, b: Nat) -> Real:
    return real(1) if a==b else real(2)
def te(c: Real, a: Real, s: Real) -> Real:
    return c*exp(-(a*s)) if 0<c else 0
def tk(c: Real, a: Real, s: Real) -> Real:
    return c*KK(a,s) if 0<c else 0
def qq(a: Real) -> Real:
    return sqrt(pi/a)**3
def tt(a: Real, b: Real, d: Real) -> Real:
    return a*b/(a+b)*(6-4*(a*b/(a+b))*d)*(ov(a,b,d)*p32)
def ll(a: Real, b: Real, d: Real) -> Real:
    m = a*b/(a+b)
    return m*m*(60-80*m*d+16*(m*d)**2)*(ov(a,b,d)*p32)
def wt(l: Nat) -> Real:
    return (0 if l==0 else wa(l))-gam
def Fv(o: Real, s: Real) -> Real:
    return sum(te(o*vc(i+1),va(i+1),s) for i in range(nv))
def Cv() -> Nat:
    @table(ng(2)+2)
    def P(j: Nat) -> Real:
        return Fv(1,gr(2,j))
    @table(ng(2)+2)
    def N(j: Nat) -> Real:
        return Fv(-1,gr(2,j))
    c = vc(0)
    return sum(0 if gr(2,j)<gr(2,j+1) and gr(2,j+1)<gr(2,j+2) and N(j+1)<=c+P(j+1) and N(j)<=c+P(j+1)+(P(j+1)-P(j+2))*(gr(2,j+1)-gr(2,j))/(gr(2,j+2)-gr(2,j+1)) else 1 for j in range(ng(2)))
assert (gr(2,0)==0 and Cv()==0 and Fv(-1,gr(2,ng(2)))<=vc(0) )
def Fw(o: Real, s: Real) -> Real:
    return sum(te(o*(vc(i+1)*wc(j+1)),va(i+1)+wa(j+1),s) for j in range(nw) for i in range(nv))+sum(te(o*(vc(i+1)*wc(0)),va(i+1),s) for i in range(nv))+sum(te(o*(vc(0)*wc(j+1)),wa(j+1),s) for j in range(nw))
def Cw() -> Nat:
    @table(ng(2)+2)
    def P(j: Nat) -> Real:
        return Fw(1,gr(2,j))
    @table(ng(2)+2)
    def N(j: Nat) -> Real:
        return Fw(-1,gr(2,j))
    c = vc(0)*wc(0)-1
    return sum(0 if gr(2,j)<gr(2,j+1) and gr(2,j+1)<gr(2,j+2) and N(j+1)<=c+P(j+1) and N(j)<=c+P(j+1)+(P(j+1)-P(j+2))*(gr(2,j+1)-gr(2,j))/(gr(2,j+2)-gr(2,j+1)) else 1 for j in range(ng(2)))
assert (gr(2,0)==0 and Cw()==0 and Fw(-1,gr(2,ng(2)))<=vc(0)*wc(0)-1 )
def Fp(l: Nat, k: Nat, o: Real, s: Real) -> Real:
    return tk(o*1,v0,s)+sum(tk(o*-(sh(i)*sh(j)),sl(l,i)+sl(k,j),s) for i in range(3) for j in range(3))+sum(te(o*-vc(i+1),gam+va(i+1),s) for i in range(nv))+te(o*-vc(0),gam,s)
def Cp(l: Nat, k: Nat, ) -> Nat:
    @table(ng(1)+2)
    def P(j: Nat) -> Real:
        return Fp(l,k,1,gr(1,j))
    @table(ng(1)+2)
    def N(j: Nat) -> Real:
        return Fp(l,k,-1,gr(1,j))
    c = de
    return sum(0 if gr(1,j)<gr(1,j+1) and gr(1,j+1)<gr(1,j+2) and N(j+1)<=c+P(j+1) and N(j)<=c+P(j+1)+(P(j+1)-P(j+2))*(gr(1,j+1)-gr(1,j))/(gr(1,j+2)-gr(1,j+1)) else 1 for j in range(ng(1)))
assert all(gr(1,0)==0 and Cp(l,k,)==0 and Fp(l,k,-1,gr(1,ng(1)))<=de  for l in range(nL) for k in range(l+1))
def dm_A(i: Nat) -> Nat: ...
def nt_A(i: Nat) -> Nat: ...
def cls_A(i: Nat) -> Nat: ...
def dp_A(i: Nat) -> Real: ...
def dg_A(i: Nat, j: Nat) -> Real: ...
def hq_A(i: Nat, j: Nat) -> Real: ...
def dhs_A(i: Nat, j: Nat) -> Real: ...
def cl_A(i: Nat, j: Nat) -> Real: ...
def ca_A(i: Nat, j: Nat) -> Real: ...
def cv_A(i: Nat) -> Real: ...
def dw_A(i: Nat) -> Real: ...
def sc_A(i: Nat) -> Real: ...
def dst_A(i: Nat) -> Real: ...
def FA_A(i: Nat, j: Nat) -> Real: ...
def FB_A(i: Nat, j: Nat) -> Real: ...
def gc_A(i: Nat, j: Nat) -> Real: ...
def cJ_A(i: Nat) -> Real: ...
def cS_A(i: Nat) -> Real: ...
def dC_A(i: Nat) -> Real: ...
def pc_A(i: Nat, j: Nat) -> Real: ...
def yc_A(i: Nat, j: Nat) -> Real: ...
def Mc_A(i: Nat, j: Nat) -> Real: ...
def Ec_A(i: Nat, j: Nat) -> Real: ...
def hc_A(i: Nat, j: Nat) -> Real: ...
def lc_A(i: Nat, j: Nat) -> Real: ...
def dea_A(i: Nat) -> Real: ...
nb_A = dm_A(0)
nd_A = nb_A+dm_A(1)
nJ_A = dm_A(2)
nx_A = dm_A(3)
ny_A = dm_A(4)
nq_A = dm_A(5)
ns_A = dm_A(6)
nr_A = dm_A(7)
n0_A = dm_A(8)
nh_A = dm_A(9)
nf_A = dm_A(10)
K2_A = 10*nJ_A+nx_A
K3_A = K2_A+ny_A
np_A = nd_A+(K3_A+nf_A)
nG_A = np_A+nh_A
def Zc_A(a: Nat) -> Real:
    return real(5) if a==0 else real(7) if a==1 else real(6) if a==2 else real(6) if a==3 else real(7) if a==4 else real(1) if a==5 else real(1) if a==6 else real(1) if a==7 else real(1) if a==8 else real(1) if a==9 else 0
def Rx_A(a: Nat) -> Real:
    return real(0.002) if a==0 else real(-0.002) if a==1 else real(-0.004) if a==2 else real(0.025) if a==3 else real(-0.157) if a==4 else real(0.026) if a==5 else real(0.03) if a==6 else real(0.001) if a==7 else real(0.368) if a==8 else real(0.555) if a==9 else 0
def Ry_A(a: Nat) -> Real:
    return real(0.039) if a==0 else real(0.114) if a==1 else real(0.129) if a==2 else real(2.283) if a==3 else real(-2.258) if a==4 else real(-0.014) if a==5 else real(2.268) if a==6 else real(4.079) if a==7 else real(-2.322) if a==8 else real(-3.674) if a==9 else 0
def Rz_A(a: Nat) -> Real:
    return real(-4.163) if a==0 else real(-1.809) if a==1 else real(0.76) if a==2 else real(2.08) if a==3 else real(1.859) if a==4 else real(-6.315) if a==5 else real(4.11) if a==6 else real(1.142) if a==7 else real(3.688) if a==8 else real(0.8) if a==9 else 0
@table(nG_A)
def ea_A(c: Nat) -> Real:
    return pos(dea_A(c))
@table(nG_A)
def ga_A(m: Nat) -> Real:
    return ea_A(cls_A(m))
@table(nG_A)
def gx_A(m: Nat) -> Real:
    return Rx_A((m-nd_A)//nJ_A) if nd_A<=m and m<nd_A+10*nJ_A else dg_A(m,1)
def mx_A(i: Nat, j: Nat) -> Real:
    return (ga_A(i)*gx_A(i)+ga_A(j)*gx_A(j))/(ga_A(i)+ga_A(j))
@table(nG_A)
def gy_A(m: Nat) -> Real:
    return Ry_A((m-nd_A)//nJ_A) if nd_A<=m and m<nd_A+10*nJ_A else dg_A(m,2)
def my_A(i: Nat, j: Nat) -> Real:
    return (ga_A(i)*gy_A(i)+ga_A(j)*gy_A(j))/(ga_A(i)+ga_A(j))
@table(nG_A)
def gz_A(m: Nat) -> Real:
    return Rz_A((m-nd_A)//nJ_A) if nd_A<=m and m<nd_A+10*nJ_A else dg_A(m,3)
def mz_A(i: Nat, j: Nat) -> Real:
    return (ga_A(i)*gz_A(i)+ga_A(j)*gz_A(j))/(ga_A(i)+ga_A(j))
def dg2_A(x: Real, y: Real, z: Real, j: Nat) -> Real:
    return sq3(x-gx_A(j),y-gy_A(j),z-gz_A(j))
def ds_A(i: Nat, j: Nat) -> Real:
    return dg2_A(gx_A(i),gy_A(i),gz_A(i),j)
def ma_A(i: Nat, j: Nat) -> Real:
    return ga_A(i)+ga_A(j)
def mk_A(i: Nat, j: Nat) -> Real:
    return exp(-(ga_A(i)*ga_A(j)/(ga_A(i)+ga_A(j))*ds_A(i,j)))
@table(nG_A,nG_A)
def OV_A(i: Nat, j: Nat) -> Real:
    return ov(ga_A(i),ga_A(j),ds_A(i,j))*p32
def TT_A(i: Nat, j: Nat) -> Real:
    return tt(ga_A(i),ga_A(j),ds_A(i,j))
def dR_A(x: Real, y: Real, z: Real, a: Nat) -> Real:
    return sq3(x-Rx_A(a),y-Ry_A(a),z-Rz_A(a))
En_A = sum(Zc_A(a)*Zc_A(b)/sqrt(dR_A(Rx_A(b),Ry_A(b),Rz_A(b),a)) for a in range(10) for b in range(a))
# smeared charges
@table(10,nq_A)
def hs_A(a: Nat, b: Nat) -> Real:
    return pos(dhs_A(a,b))
cc_A = dp_A(0)
mu_A = dp_A(1)
e1_A = pos(dp_A(2))
e2_A = pos(dp_A(3))
a2_A = abs(dp_A(4))
ka_A = 1/2-4*sum(Zc_A(a)*(2/sqrt(pi)*sqrt(v0)) for a in range(10))
def pw_A(m: Nat) -> Real:
    return abs(dw_A(m))
def st_A(i: Nat) -> Real:
    return pos(dst_A(i))
def Fa_A(l: Nat, a: Nat, o: Real, s: Real) -> Real:
    return sum(tk(o*(sh(i)*hq_A(a,b)),sl(l,i)+hs_A(a,b),s) for b in range(nq_A) for i in range(3))+tk(o*-Zc_A(a),v0,s)+sum(te(o*-cl_A(l,a*nJ_A+j),ga_A(nd_A+(a*nJ_A+j)),s) for j in range(nJ_A))
def Ca_A(l: Nat, a: Nat, ) -> Nat:
    @table(ng(0)+2)
    def P(j: Nat) -> Real:
        return Fa_A(l,a,1,gr(0,j))
    @table(ng(0)+2)
    def N(j: Nat) -> Real:
        return Fa_A(l,a,-1,gr(0,j))
    c = ca_A(l,a)
    return sum(0 if gr(0,j)<gr(0,j+1) and gr(0,j+1)<gr(0,j+2) and N(j+1)<=c+P(j+1) and N(j)<=c+P(j+1)+(P(j+1)-P(j+2))*(gr(0,j+1)-gr(0,j))/(gr(0,j+2)-gr(0,j+1)) else 1 for j in range(ng(0)))
assert all(gr(0,0)==0 and Ca_A(l,a,)==0 and Fa_A(l,a,-1,gr(0,ng(0)))<=ca_A(l,a)  for l in range(nL) for a in range(10))
def Fs_A(o: Real, s: Real) -> Real:
    return sum(te(o*sc_A(i),st_A(i),s) for i in range(ns_A))+(o*-1*(1/(e2_A+4*a2_A*s)) if 0<o*-1 else 0)
def Cs_A() -> Nat:
    @table(ng(3)+2)
    def P(j: Nat) -> Real:
        return Fs_A(1,gr(3,j))
    @table(ng(3)+2)
    def N(j: Nat) -> Real:
        return Fs_A(-1,gr(3,j))
    c = dp_A(5)
    return sum(0 if gr(3,j)<gr(3,j+1) and gr(3,j+1)<gr(3,j+2) and N(j+1)<=c+P(j+1) and N(j)<=c+P(j+1)+(P(j+1)-P(j+2))*(gr(3,j+1)-gr(3,j))/(gr(3,j+2)-gr(3,j+1)) else 1 for j in range(ng(3)))
assert (gr(3,0)==0 and Cs_A()==0 and Fs_A(-1,gr(3,ng(3)))<=dp_A(5) )
def tya_A(i: Nat) -> Nat: ...
def lna_A(i: Nat) -> Nat: ...
def ixa_A(i: Nat, j: Nat) -> Nat: ...
@table(nt_A(0))
def cha_A(i: Nat) -> Nat:
    return 8 if i==0 else cha_A(i-1)+(2 if tya_A(i-1)<3 else 0)
@table(nL,K2_A)
def tca_A(l: Nat, m: Nat) -> Real:
    return (cl_A(l,m) if m<10*nJ_A else 0)-cv_A(m)
@table(nL)
def tza_A(l: Nat) -> Real:
    return -sum(ca_A(l,a) for a in range(10))-cc_A-sum(sh(i)*sh(j)*KK(sl(l,i)+sl(l,j),0) for i in range(3) for j in range(3))/2
def cella_A(k: Nat, x: Real, y: Real, z: Real, u: Real, v: Real, w: Real) -> Real:
    H = u*u+v*v+w*w
    @table(lna_A(k))
    def X(m: Nat) -> Real:
        return x-gx_A(nd_A+ixa_A(k,m))
    @table(lna_A(k))
    def Y(m: Nat) -> Real:
        return y-gy_A(nd_A+ixa_A(k,m))
    @table(lna_A(k))
    def W(m: Nat) -> Real:
        return z-gz_A(nd_A+ixa_A(k,m))
    @table(lna_A(k))
    def s(m: Nat) -> Real:
        return sq3(X(m),Y(m),W(m))
    @table(lna_A(k))
    def r(m: Nat) -> Real:
        return 2*(abs(X(m))*u+abs(Y(m))*v+abs(W(m))*w)
    @table(lna_A(k))
    def l(m: Nat) -> Real:
        return s(m) if zero<=tca_A(k,ixa_A(k,m)) else max(0,s(m)-r(m))
    @table(lna_A(k))
    def e(m: Nat) -> Real:
        return tca_A(k,ixa_A(k,m))*exp(-(ga_A(nd_A+ixa_A(k,m))*l(m)))
    @table(lna_A(k))
    def b(m: Nat) -> Real:
        return -(ga_A(nd_A+ixa_A(k,m))*e(m)) if zero<=tca_A(k,ixa_A(k,m)) else (tca_A(k,ixa_A(k,m))*exp(-(ga_A(nd_A+ixa_A(k,m))*(s(m)+r(m)+H)))-e(m))/(s(m)+r(m)+H-l(m))
    return sum(e(m)+b(m)*(s(m)-l(m)) for m in range(lna_A(k)))-2*(abs(sum(b(m)*X(m) for m in range(lna_A(k))))*u+abs(sum(b(m)*Y(m) for m in range(lna_A(k))))*v+abs(sum(b(m)*W(m) for m in range(lna_A(k))))*w)+min(0,sum(b(m) for m in range(lna_A(k))))*H
def Ta_A(d: Nat, i: Nat, x: Real, y: Real, z: Real, u: Real, v: Real, w: Real) -> Nat:
    return 1 if d==0 else Ta_A(d-1,cha_A(i),x-u/2,y,z,u/2,v,w)+Ta_A(d-1,cha_A(i)+1,x+u/2,y,z,u/2,v,w) if tya_A(i)==0 else Ta_A(d-1,cha_A(i),x,y-v/2,z,u,v/2,w)+Ta_A(d-1,cha_A(i)+1,x,y+v/2,z,u,v/2,w) if tya_A(i)==1 else Ta_A(d-1,cha_A(i),x,y,z-w/2,u,v,w/2)+Ta_A(d-1,cha_A(i)+1,x,y,z+w/2,u,v,w/2) if tya_A(i)==2 else 0 if tya_A(i)-3<nL and 0<=tza_A(tya_A(i)-3)+cella_A(tya_A(i)-3,x,y,z,u,v,w) else 1
assert all(all(ixa_A(l,i)<K2_A for i in range(lna_A(l))) and all(sum(1 if ixa_A(l,i)==m else 0 for i in range(lna_A(l)))==1 or sum(1 if ixa_A(l,i)==m else 0 for i in range(lna_A(l)))==0 and 0<=tca_A(l,m) for m in range(K2_A)) for l in range(nL)) and all(Ta_A(200,i,-512 if i%2==0 else 512,-512 if i//2%2==0 else 512,-512 if i//4==0 else 512,512,512,512)==0 for i in range(8)) and all(abs(gx_A(nd_A+ixa_A(nL-1,m)))<=24 and abs(gy_A(nd_A+ixa_A(nL-1,m)))<=24 and abs(gz_A(nd_A+ixa_A(nL-1,m)))<=24 for m in range(lna_A(nL-1))) and 0<nL and sum(abs(tca_A(nL-1,ixa_A(nL-1,m)))*exp(-(ga_A(nd_A+ixa_A(nL-1,m))*1000000)) for m in range(lna_A(nL-1)))<=tza_A(nL-1)
def tyb_A(i: Nat) -> Nat: ...
def lnb_A(i: Nat) -> Nat: ...
def ixb_A(i: Nat, j: Nat) -> Nat: ...
@table(nt_A(1))
def chb_A(i: Nat) -> Nat:
    return 8 if i==0 else chb_A(i-1)+(2 if tyb_A(i-1)<3 else 0)
@table(nt_A(3),K3_A)
def tcb_A(l: Nat, m: Nat) -> Real:
    return (cv_A(m) if m<K2_A else 0)+pw_A(m)
@table(nt_A(3))
def tzb_A(l: Nat) -> Real:
    return -(mu_A+e1_A+e2_A)
def cellb_A(k: Nat, x: Real, y: Real, z: Real, u: Real, v: Real, w: Real) -> Real:
    H = u*u+v*v+w*w
    @table(lnb_A(k))
    def X(m: Nat) -> Real:
        return x-gx_A(nd_A+ixb_A(k,m))
    @table(lnb_A(k))
    def Y(m: Nat) -> Real:
        return y-gy_A(nd_A+ixb_A(k,m))
    @table(lnb_A(k))
    def W(m: Nat) -> Real:
        return z-gz_A(nd_A+ixb_A(k,m))
    @table(lnb_A(k))
    def s(m: Nat) -> Real:
        return sq3(X(m),Y(m),W(m))
    @table(lnb_A(k))
    def r(m: Nat) -> Real:
        return 2*(abs(X(m))*u+abs(Y(m))*v+abs(W(m))*w)
    @table(lnb_A(k))
    def l(m: Nat) -> Real:
        return s(m) if zero<=tcb_A(k,ixb_A(k,m)) else max(0,s(m)-r(m))
    @table(lnb_A(k))
    def e(m: Nat) -> Real:
        return tcb_A(k,ixb_A(k,m))*exp(-(ga_A(nd_A+ixb_A(k,m))*l(m)))
    @table(lnb_A(k))
    def b(m: Nat) -> Real:
        return -(ga_A(nd_A+ixb_A(k,m))*e(m)) if zero<=tcb_A(k,ixb_A(k,m)) else (tcb_A(k,ixb_A(k,m))*exp(-(ga_A(nd_A+ixb_A(k,m))*(s(m)+r(m)+H)))-e(m))/(s(m)+r(m)+H-l(m))
    return sum(e(m)+b(m)*(s(m)-l(m)) for m in range(lnb_A(k)))-2*(abs(sum(b(m)*X(m) for m in range(lnb_A(k))))*u+abs(sum(b(m)*Y(m) for m in range(lnb_A(k))))*v+abs(sum(b(m)*W(m) for m in range(lnb_A(k))))*w)+min(0,sum(b(m) for m in range(lnb_A(k))))*H
def Tb_A(d: Nat, i: Nat, x: Real, y: Real, z: Real, u: Real, v: Real, w: Real) -> Nat:
    return 1 if d==0 else Tb_A(d-1,chb_A(i),x-u/2,y,z,u/2,v,w)+Tb_A(d-1,chb_A(i)+1,x+u/2,y,z,u/2,v,w) if tyb_A(i)==0 else Tb_A(d-1,chb_A(i),x,y-v/2,z,u,v/2,w)+Tb_A(d-1,chb_A(i)+1,x,y+v/2,z,u,v/2,w) if tyb_A(i)==1 else Tb_A(d-1,chb_A(i),x,y,z-w/2,u,v,w/2)+Tb_A(d-1,chb_A(i)+1,x,y,z+w/2,u,v,w/2) if tyb_A(i)==2 else 0 if tyb_A(i)-3<nt_A(3) and 0<=tzb_A(tyb_A(i)-3)+cellb_A(tyb_A(i)-3,x,y,z,u,v,w) else 1
assert all(all(ixb_A(l,i)<K3_A for i in range(lnb_A(l))) and all(sum(1 if ixb_A(l,i)==m else 0 for i in range(lnb_A(l)))==1 or sum(1 if ixb_A(l,i)==m else 0 for i in range(lnb_A(l)))==0 and 0<=tcb_A(l,m) for m in range(K3_A)) for l in range(nt_A(3))) and all(Tb_A(200,i,-512 if i%2==0 else 512,-512 if i//2%2==0 else 512,-512 if i//4==0 else 512,512,512,512)==0 for i in range(8)) and all(abs(gx_A(nd_A+ixb_A(nt_A(3)-1,m)))<=24 and abs(gy_A(nd_A+ixb_A(nt_A(3)-1,m)))<=24 and abs(gz_A(nd_A+ixb_A(nt_A(3)-1,m)))<=24 for m in range(lnb_A(nt_A(3)-1))) and 0<nt_A(3) and sum(abs(tcb_A(nt_A(3)-1,ixb_A(nt_A(3)-1,m)))*exp(-(ga_A(nd_A+ixb_A(nt_A(3)-1,m))*1000000)) for m in range(lnb_A(nt_A(3)-1)))<=tzb_A(nt_A(3)-1)
def tyc_A(i: Nat) -> Nat: ...
def lnc_A(i: Nat) -> Nat: ...
def ixc_A(i: Nat, j: Nat) -> Nat: ...
@table(nt_A(2))
def chc_A(i: Nat) -> Nat:
    return 8 if i==0 else chc_A(i-1)+(2 if tyc_A(i-1)<3 else 0)
@table(1,K3_A)
def tcc_A(l: Nat, m: Nat) -> Real:
    return -(pw_A(m)/(2*ga_A(nd_A+m)))
@table(1)
def tzc_A(l: Nat) -> Real:
    return ka_A-a2_A
def cellc_A(k: Nat, x: Real, y: Real, z: Real, u: Real, v: Real, w: Real) -> Real:
    H = u*u+v*v+w*w
    @table(lnc_A(k))
    def X(m: Nat) -> Real:
        return x-gx_A(nd_A+ixc_A(k,m))
    @table(lnc_A(k))
    def Y(m: Nat) -> Real:
        return y-gy_A(nd_A+ixc_A(k,m))
    @table(lnc_A(k))
    def W(m: Nat) -> Real:
        return z-gz_A(nd_A+ixc_A(k,m))
    @table(lnc_A(k))
    def s(m: Nat) -> Real:
        return sq3(X(m),Y(m),W(m))
    @table(lnc_A(k))
    def r(m: Nat) -> Real:
        return 2*(abs(X(m))*u+abs(Y(m))*v+abs(W(m))*w)
    @table(lnc_A(k))
    def l(m: Nat) -> Real:
        return s(m) if zero<=tcc_A(k,ixc_A(k,m)) else max(0,s(m)-r(m))
    @table(lnc_A(k))
    def e(m: Nat) -> Real:
        return tcc_A(k,ixc_A(k,m))*exp(-(ga_A(nd_A+ixc_A(k,m))*l(m)))
    @table(lnc_A(k))
    def b(m: Nat) -> Real:
        return -(ga_A(nd_A+ixc_A(k,m))*e(m)) if zero<=tcc_A(k,ixc_A(k,m)) else (tcc_A(k,ixc_A(k,m))*exp(-(ga_A(nd_A+ixc_A(k,m))*(s(m)+r(m)+H)))-e(m))/(s(m)+r(m)+H-l(m))
    return sum(e(m)+b(m)*(s(m)-l(m)) for m in range(lnc_A(k)))-2*(abs(sum(b(m)*X(m) for m in range(lnc_A(k))))*u+abs(sum(b(m)*Y(m) for m in range(lnc_A(k))))*v+abs(sum(b(m)*W(m) for m in range(lnc_A(k))))*w)+min(0,sum(b(m) for m in range(lnc_A(k))))*H
def Tc_A(d: Nat, i: Nat, x: Real, y: Real, z: Real, u: Real, v: Real, w: Real) -> Nat:
    return 1 if d==0 else Tc_A(d-1,chc_A(i),x-u/2,y,z,u/2,v,w)+Tc_A(d-1,chc_A(i)+1,x+u/2,y,z,u/2,v,w) if tyc_A(i)==0 else Tc_A(d-1,chc_A(i),x,y-v/2,z,u,v/2,w)+Tc_A(d-1,chc_A(i)+1,x,y+v/2,z,u,v/2,w) if tyc_A(i)==1 else Tc_A(d-1,chc_A(i),x,y,z-w/2,u,v,w/2)+Tc_A(d-1,chc_A(i)+1,x,y,z+w/2,u,v,w/2) if tyc_A(i)==2 else 0 if tyc_A(i)-3<1 and 0<=tzc_A(tyc_A(i)-3)+cellc_A(tyc_A(i)-3,x,y,z,u,v,w) else 1
assert all(all(ixc_A(l,i)<K3_A for i in range(lnc_A(l))) and all(sum(1 if ixc_A(l,i)==m else 0 for i in range(lnc_A(l)))==1 or sum(1 if ixc_A(l,i)==m else 0 for i in range(lnc_A(l)))==0 and 0<=tcc_A(l,m) for m in range(K3_A)) for l in range(1)) and all(Tc_A(200,i,-512 if i%2==0 else 512,-512 if i//2%2==0 else 512,-512 if i//4==0 else 512,512,512,512)==0 for i in range(8)) and all(abs(gx_A(nd_A+ixc_A(1-1,m)))<=24 and abs(gy_A(nd_A+ixc_A(1-1,m)))<=24 and abs(gz_A(nd_A+ixc_A(1-1,m)))<=24 for m in range(lnc_A(1-1))) and 0<1 and sum(abs(tcc_A(1-1,ixc_A(1-1,m)))*exp(-(ga_A(nd_A+ixc_A(1-1,m))*1000000)) for m in range(lnc_A(1-1)))<=tzc_A(1-1)
c0_A = 36*cc_A-630*de-sum(hq_A(a,b)*hq_A(c,d)*KK(hs_A(a,b)+hs_A(c,d),dR_A(Rx_A(a),Ry_A(a),Rz_A(a),c)) for a in range(10) for b in range(nq_A) for c in range(10) for d in range(nq_A))/2
# core pairs
assert all(sum(0 if gc_A(k,m)==0 else 1 for k in range(5))==0 or gam<ga_A(m) for m in range(nd_A))
def ww_A(a: Real, x: Real, y: Real, z: Real, c: Real) -> Real:
    return qq(a+c)*(ov(a,a*c/(a+c),sq3(x-x,y-y,z-z))*p32)
assert psd(5,lambda k,h: (cS_A(k) if k==h else 0)-sum(0 if gc_A(k,i)==0 or gc_A(h,j)==0 else gc_A(k,i)*gc_A(h,j)*mk_A(i,j)**2*sum(wc(l)*ww_A(ma_A(i,j),mx_A(i,j),my_A(i,j),mz_A(i,j),wt(l)) for l in range(nw+1)) for i in range(nd_A) for j in range(nd_A)))
def cC_A(k: Nat) -> Real:
    return abs(dC_A(k))
assert all(sum(FA_A(k,i)*OV_A(i,j)*FA_A(k,j) for i in range(nd_A) for j in range(nd_A))<=1 and cC_A(k)<=2*cJ_A(k)-cS_A(k)-2*sum(FB_A(k*nr_A+l,i)*OV_A(i,j)*FB_A(k*nr_A+l,j) for l in range(nr_A) for i in range(nd_A) for j in range(nd_A)) for k in range(5))
c1_A = sum(cC_A(k)+sum(abs((gc_A(k,i) if i==j else 0)-cJ_A(k)*(FA_A(k,i)*FA_A(k,j))+sum(FA_A(5+(k*nr_A+l),i)*FB_A(k*nr_A+l,j)+FB_A(k*nr_A+l,i)*FA_A(5+(k*nr_A+l),j) for l in range(nr_A)))*(OV_A(i,i)+OV_A(j,j)) for i in range(nd_A) for j in range(nd_A)) for k in range(5))
# one-body operator
nF_A = 5+5*nr_A
def sg_A(l: Nat) -> Real:
    return cC_A(l) if l<5 else -1
@table(n0_A,np_A)
def PS_A(j: Nat, m: Nat) -> Real:
    return sum(pc_A(j,a)*OV_A(a,m) for a in range(nb_A))
@table(n0_A,np_A)
def YS_A(j: Nat, m: Nat) -> Real:
    return sum(yc_A(j,a)*OV_A(a,m) for a in range(np_A))
@table(n0_A,nF_A)
def PF_A(j: Nat, l: Nat) -> Real:
    return sum(FA_A(l,m)*PS_A(j,m) for m in range(nd_A))
@table(n0_A,n0_A)
def PP_A(i: Nat, j: Nat) -> Real:
    return sum(pc_A(j,a)*PS_A(i,a) for a in range(nb_A))
@table(n0_A,n0_A)
def XP_A(l: Nat, j: Nat) -> Real:
    return sum(Ec_A(l,i)*PP_A(i,j) for i in range(n0_A))
@table(n0_A,nb_A)
def xc_A(l: Nat, m: Nat) -> Real:
    return sum(Ec_A(l,i)*pc_A(i,m) for i in range(n0_A))
@table(n0_A,np_A)
def zc_A(j: Nat, m: Nat) -> Real:
    return yc_A(j,m)+(sum(sg_A(l)*PF_A(j,l)*FA_A(l,m) for l in range(nF_A)) if m<nd_A else 0)+(sum(XP_A(l,j)*xc_A(l,m) for l in range(n0_A))-mu_A*pc_A(j,m) if m<nb_A else 0)
nB_A = K3_A+5*nr_A+n0_A
def nn_A(v: Real, s: Real) -> Real:
    return exp(-(1/v*s))/(spi*sqrt(v))**3
def Gf_A(i: Nat, j: Nat) -> Real:
    d = ds_A(i,j)
    q = qq(ga_A(i))*qq(ga_A(j))
    return dp_A(5)*OV_A(i,j)+sum(sc_A(t)*(q*nn_A(1/ga_A(i)+st_A(t)+1/ga_A(j),d)) for t in range(ns_A))
@table(np_A,np_A)
def Gh_A(i: Nat, j: Nat) -> Real:
    return Gf_A(i,j) if j<=i else 0
@table(np_A,np_A)
def Gm_A(i: Nat, j: Nat) -> Real:
    return Gh_A(max(i,j),min(i,j))
def rs_A(n: Nat) -> Nat:
    return nd_A+n if n<K3_A else 0
def rl_A(n: Nat) -> Nat:
    return 1 if n<K3_A else nd_A if n<K3_A+5*nr_A else np_A
def rc_A(n: Nat, i: Nat) -> Real:
    return sqrt(pw_A(n)/qq(ga_A(nd_A+n))) if n<K3_A else FA_A(5+(n-K3_A),i) if n<K3_A+5*nr_A else zc_A(n-(K3_A+5*nr_A),i) if n<nB_A else lc_A(n-nB_A,i)
@table(nB_A+n0_A,np_A)
def RT_A(n: Nat, m: Nat) -> Real:
    return sum(rc_A(n,i)*Gm_A(rs_A(n)+i,m) for i in range(rl_A(n)))
def RG_A(n: Nat, k: Nat) -> Real:
    return sum(rc_A(k,i)*RT_A(n,rs_A(k)+i) for i in range(rl_A(k)))
@table(n0_A,n0_A)
def RP_A(i: Nat, j: Nat) -> Real:
    return RG_A(nB_A+i,nB_A+j)
@table(nB_A,n0_A)
def RU_A(i: Nat, j: Nat) -> Real:
    return RG_A(i,nB_A+j)-sum(Mc_A(i,l)*RP_A(l,j) for l in range(n0_A))/2
assert psd(n0_A,lambda i,j: (-1 if i==j else 0)- -sum(lc_A(i,m)*PS_A(j,m) for m in range(np_A))) and psd(nB_A,lambda i,j: (real(1) if i==j else 0)-(RG_A(i,j)-2*sum(Mc_A(j,l)*RU_A(i,l) for l in range(n0_A))))
@table(nb_A,K2_A)
def ua_A(a: Nat, b: Nat) -> Real:
    return ma_A(a,nd_A+b)
@table(nb_A,K2_A)
def ux_A(a: Nat, b: Nat) -> Real:
    return mx_A(a,nd_A+b)
@table(nb_A,K2_A)
def uy_A(a: Nat, b: Nat) -> Real:
    return my_A(a,nd_A+b)
@table(nb_A,K2_A)
def uz_A(a: Nat, b: Nat) -> Real:
    return mz_A(a,nd_A+b)
@table(nb_A,K2_A)
def uk_A(a: Nat, b: Nat) -> Real:
    return mk_A(a,nd_A+b)
@table(nb_A,nb_A)
def ba_A(a: Nat, b: Nat) -> Real:
    return ma_A(a,b)
@table(nb_A,nb_A)
def bx_A(a: Nat, b: Nat) -> Real:
    return mx_A(a,b)
@table(nb_A,nb_A)
def by_A(a: Nat, b: Nat) -> Real:
    return my_A(a,b)
@table(nb_A,nb_A)
def bz_A(a: Nat, b: Nat) -> Real:
    return mz_A(a,b)
@table(nb_A,nb_A)
def bk_A(a: Nat, b: Nat) -> Real:
    return mk_A(a,b)
@table(K2_A,K2_A)
def va_A(a: Nat, b: Nat) -> Real:
    return ma_A(nd_A+a,nd_A+b)
@table(K2_A,K2_A)
def vx_A(a: Nat, b: Nat) -> Real:
    return mx_A(nd_A+a,nd_A+b)
@table(K2_A,K2_A)
def vy_A(a: Nat, b: Nat) -> Real:
    return my_A(nd_A+a,nd_A+b)
@table(K2_A,K2_A)
def vz_A(a: Nat, b: Nat) -> Real:
    return mz_A(nd_A+a,nd_A+b)
@table(K2_A,K2_A)
def vk_A(a: Nat, b: Nat) -> Real:
    return mk_A(nd_A+a,nd_A+b)
@table(nb_A,np_A)
def HG_A(a: Nat, m: Nat) -> Real:
    return ka_A*TT_A(a,m)+sum(0 if cv_A(k)==zero else cv_A(k)*(uk_A(a,k)*(ov(ua_A(a,k),ga_A(m),dg2_A(ux_A(a,k),uy_A(a,k),uz_A(a,k),m))*p32)) for k in range(K2_A))
@table(nb_A,nb_A)
def LV_A(a: Nat, b: Nat) -> Real:
    return sum(cv_A(k)*(uk_A(b,k)*tt(ua_A(b,k),ga_A(a),dg2_A(ux_A(b,k),uy_A(b,k),uz_A(b,k),a))) for k in range(K2_A))
@table(K2_A,K2_A)
def vw_A(k: Nat, l: Nat) -> Real:
    return w2(k,l)*(cv_A(k)*cv_A(l)*vk_A(k,l)*p32)
@table(K2_A)
def on_A(k: Nat) -> Nat:
    return 0 if cv_A(k)==zero else 1
def V4_A(p: Real, x: Real, y: Real, z: Real) -> Real:
    @table(dm_A(11),dm_A(11))
    def q(c: Nat, d: Nat) -> Real:
        return 1/(ea_A(c)+ea_A(d)+p)
    @table(dm_A(11),dm_A(11))
    def u(c: Nat, d: Nat) -> Real:
        return (ea_A(c)+ea_A(d))*p*q(c,d)
    @table(dm_A(11),dm_A(11))
    def f(c: Nat, d: Nat) -> Real:
        return q(c,d)*sqrt(q(c,d))
    return sum(0 if on_A(k)==0 or on_A(l)==0 else vw_A(k,l)*(exp(-(u(cls_A(nd_A+k),cls_A(nd_A+l))*sq3(vx_A(k,l)-x,vy_A(k,l)-y,vz_A(k,l)-z)))*f(cls_A(nd_A+k),cls_A(nd_A+l))) for k in range(K2_A) for l in range(k+1))
@table(nb_A,nb_A)
def VV_A(a: Nat, b: Nat) -> Real:
    return bk_A(a,b)*V4_A(ba_A(a,b),bx_A(a,b),by_A(a,b),bz_A(a,b)) if b<=a else 0
@table(nb_A,nb_A)
def HH_A(a: Nat, b: Nat) -> Real:
    return ka_A*ka_A*ll(ga_A(a),ga_A(b),ds_A(a,b))+ka_A*(LV_A(a,b)+LV_A(b,a))+VV_A(max(a,b),min(a,b))
@table(n0_A,np_A)
def PH_A(j: Nat, m: Nat) -> Real:
    return sum(pc_A(j,a)*HG_A(a,m) for a in range(nb_A))
def RY_A(i: Nat, j: Nat) -> Real:
    return sum(yc_A(j,m)*PH_A(i,m) for m in range(np_A))
def RR_A(i: Nat, j: Nat) -> Real:
    return sum(pc_A(i,a)*HH_A(a,b)*pc_A(j,b) for a in range(nb_A) for b in range(nb_A))-RY_A(i,j)-RY_A(j,i)+sum(yc_A(j,m)*YS_A(i,m) for m in range(np_A))
assert psd(n0_A,lambda i,j: (-1 if i==j else 0)-(mu_A*PP_A(i,j)+1/e1_A*RR_A(i,j)-(sum(pc_A(j,a)*PH_A(i,a) for a in range(nb_A))+sum(sg_A(l)*(PF_A(i,l)*PF_A(j,l)) for l in range(nF_A)))-sum(XP_A(l,i)*XP_A(l,j) for l in range(n0_A))))
assert (-230.1798)<=show(c0_A-c1_A+36*mu_A-2*sum(Ec_A(l,j)*XP_A(l,j) for l in range(n0_A) for j in range(n0_A))+En_A)
# Slater determinant
@table(18,nh_A)
def HS_A(i: Nat, a: Nat) -> Real:
    return sum(hc_A(i,b)*OV_A(np_A+a,np_A+b) for b in range(nh_A))
@table(18,nh_A)
def hC_A(i: Nat, a: Nat) -> Real:
    return (hc_A(i,a)-sum(sum(hC_A(j,b)*HS_A(i,b) for b in range(nh_A))*hC_A(j,a) for j in range(i)))/sqrt(sum(hc_A(i,b)*HS_A(i,b) for b in range(nh_A))-sum(sum(hC_A(j,b)*HS_A(i,b) for b in range(nh_A))**2 for j in range(i)))
def hN_A(i: Nat) -> Real:
    return sum(hc_A(i,b)*HS_A(i,b) for b in range(nh_A))-sum(sum(hC_A(j,b)*HS_A(i,b) for b in range(nh_A))**2 for j in range(i))
assert all(0<hN_A(i) for i in range(18))
@table(nh_A,nh_A)
def hD_A(a: Nat, b: Nat) -> Real:
    return sum(hC_A(i,a)*hC_A(i,b) for i in range(18))
@table(nh_A,nh_A)
def ha_A(a: Nat, b: Nat) -> Real:
    return ma_A(np_A+a,np_A+b)
@table(nh_A,nh_A)
def hx_A(a: Nat, b: Nat) -> Real:
    return mx_A(np_A+a,np_A+b)
@table(nh_A,nh_A)
def hy_A(a: Nat, b: Nat) -> Real:
    return my_A(np_A+a,np_A+b)
@table(nh_A,nh_A)
def hz_A(a: Nat, b: Nat) -> Real:
    return mz_A(np_A+a,np_A+b)
@table(nh_A,nh_A)
def hk_A(a: Nat, b: Nat) -> Real:
    return mk_A(np_A+a,np_A+b)
@table(nh_A,nh_A)
def hw_A(a: Nat, b: Nat) -> Real:
    return hk_A(a,b)*qq(ha_A(a,b))
@table(nh_A,nh_A)
def hi_A(a: Nat, b: Nat) -> Real:
    return 1/ha_A(a,b)
def hE_A(a: Nat, c: Nat) -> Real:
    return sum(w2(a,b)*sum(w2(c,e)*((4*hD_A(a,b)*hD_A(c,e)-hD_A(a,e)*hD_A(b,c)-hD_A(a,c)*hD_A(b,e))*(hw_A(a,b)*hw_A(c,e)*KK(hi_A(a,b)+hi_A(c,e),sq3(hx_A(a,b)-hx_A(c,e),hy_A(a,b)-hy_A(c,e),hz_A(a,b)-hz_A(c,e))))) for e in range(c+1)) for b in range(a+1))
assert show(sum(hD_A(a,b)*TT_A(np_A+a,np_A+b) for a in range(nh_A) for b in range(nh_A))-2*sum(hD_A(a,b)*sum(Zc_A(c)*(hk_A(a,b)*(qq(ha_A(a,b))*KK(hi_A(a,b),dR_A(hx_A(a,b),hy_A(a,b),hz_A(a,b),c)))) for c in range(10)) for a in range(nh_A) for b in range(nh_A))+sum(w2(a,c)*hE_A(a,c) for a in range(nh_A) for c in range(a+1))/2+En_A)<(-212.2708)
def dm_B(i: Nat) -> Nat: ...
def nt_B(i: Nat) -> Nat: ...
def cls_B(i: Nat) -> Nat: ...
def dp_B(i: Nat) -> Real: ...
def dg_B(i: Nat, j: Nat) -> Real: ...
def hq_B(i: Nat, j: Nat) -> Real: ...
def dhs_B(i: Nat, j: Nat) -> Real: ...
def cl_B(i: Nat, j: Nat) -> Real: ...
def ca_B(i: Nat, j: Nat) -> Real: ...
def cv_B(i: Nat) -> Real: ...
def dw_B(i: Nat) -> Real: ...
def sc_B(i: Nat) -> Real: ...
def dst_B(i: Nat) -> Real: ...
def FA_B(i: Nat, j: Nat) -> Real: ...
def FB_B(i: Nat, j: Nat) -> Real: ...
def gc_B(i: Nat, j: Nat) -> Real: ...
def cJ_B(i: Nat) -> Real: ...
def cS_B(i: Nat) -> Real: ...
def dC_B(i: Nat) -> Real: ...
def pc_B(i: Nat, j: Nat) -> Real: ...
def yc_B(i: Nat, j: Nat) -> Real: ...
def Mc_B(i: Nat, j: Nat) -> Real: ...
def Ec_B(i: Nat, j: Nat) -> Real: ...
def hc_B(i: Nat, j: Nat) -> Real: ...
def lc_B(i: Nat, j: Nat) -> Real: ...
def dea_B(i: Nat) -> Real: ...
nb_B = dm_B(0)
nd_B = nb_B+dm_B(1)
nJ_B = dm_B(2)
nx_B = dm_B(3)
ny_B = dm_B(4)
nq_B = dm_B(5)
ns_B = dm_B(6)
nr_B = dm_B(7)
n0_B = dm_B(8)
nh_B = dm_B(9)
nf_B = dm_B(10)
K2_B = 10*nJ_B+nx_B
K3_B = K2_B+ny_B
np_B = nd_B+(K3_B+nf_B)
nG_B = np_B+nh_B
def Zc_B(a: Nat) -> Real:
    return real(6) if a==0 else real(6) if a==1 else real(7) if a==2 else real(5) if a==3 else real(7) if a==4 else real(1) if a==5 else real(1) if a==6 else real(1) if a==7 else real(1) if a==8 else real(1) if a==9 else 0
def Rx_B(a: Nat) -> Real:
    return real(2.349) if a==0 else real(0.959) if a==1 else real(2.016) if a==2 else real(-1.958) if a==3 else real(-4.285) if a==4 else real(1.816) if a==5 else real(4.391) if a==6 else real(1.816) if a==7 else real(3.948) if a==8 else real(-6.151) if a==9 else 0
def Ry_B(a: Nat) -> Real:
    return real(-2.16) if a==0 else real(0.333) if a==1 else real(2.473) if a==2 else real(0.164) if a==3 else real(-0.139) if a==4 else real(-3.252) if a==5 else real(-1.876) if a==6 else real(-3.252) if a==7 else real(2.427) if a==8 else real(-0.245) if a==9 else 0
def Rz_B(a: Nat) -> Real:
    return real(0) if a==0 else real(0) if a==1 else real(0) if a==2 else real(0) if a==3 else real(0) if a==4 else real(-1.661) if a==5 else real(0) if a==6 else real(1.661) if a==7 else real(0) if a==8 else real(0) if a==9 else 0
@table(nG_B)
def ea_B(c: Nat) -> Real:
    return pos(dea_B(c))
@table(nG_B)
def ga_B(m: Nat) -> Real:
    return ea_B(cls_B(m))
@table(nG_B)
def gx_B(m: Nat) -> Real:
    return Rx_B((m-nd_B)//nJ_B) if nd_B<=m and m<nd_B+10*nJ_B else dg_B(m,1)
def mx_B(i: Nat, j: Nat) -> Real:
    return (ga_B(i)*gx_B(i)+ga_B(j)*gx_B(j))/(ga_B(i)+ga_B(j))
@table(nG_B)
def gy_B(m: Nat) -> Real:
    return Ry_B((m-nd_B)//nJ_B) if nd_B<=m and m<nd_B+10*nJ_B else dg_B(m,2)
def my_B(i: Nat, j: Nat) -> Real:
    return (ga_B(i)*gy_B(i)+ga_B(j)*gy_B(j))/(ga_B(i)+ga_B(j))
@table(nG_B)
def gz_B(m: Nat) -> Real:
    return Rz_B((m-nd_B)//nJ_B) if nd_B<=m and m<nd_B+10*nJ_B else dg_B(m,3)
def mz_B(i: Nat, j: Nat) -> Real:
    return (ga_B(i)*gz_B(i)+ga_B(j)*gz_B(j))/(ga_B(i)+ga_B(j))
def dg2_B(x: Real, y: Real, z: Real, j: Nat) -> Real:
    return sq3(x-gx_B(j),y-gy_B(j),z-gz_B(j))
def ds_B(i: Nat, j: Nat) -> Real:
    return dg2_B(gx_B(i),gy_B(i),gz_B(i),j)
def ma_B(i: Nat, j: Nat) -> Real:
    return ga_B(i)+ga_B(j)
def mk_B(i: Nat, j: Nat) -> Real:
    return exp(-(ga_B(i)*ga_B(j)/(ga_B(i)+ga_B(j))*ds_B(i,j)))
@table(nG_B,nG_B)
def OV_B(i: Nat, j: Nat) -> Real:
    return ov(ga_B(i),ga_B(j),ds_B(i,j))*p32
def TT_B(i: Nat, j: Nat) -> Real:
    return tt(ga_B(i),ga_B(j),ds_B(i,j))
def dR_B(x: Real, y: Real, z: Real, a: Nat) -> Real:
    return sq3(x-Rx_B(a),y-Ry_B(a),z-Rz_B(a))
En_B = sum(Zc_B(a)*Zc_B(b)/sqrt(dR_B(Rx_B(b),Ry_B(b),Rz_B(b),a)) for a in range(10) for b in range(a))
# smeared charges
@table(10,nq_B)
def hs_B(a: Nat, b: Nat) -> Real:
    return pos(dhs_B(a,b))
cc_B = dp_B(0)
mu_B = dp_B(1)
e1_B = pos(dp_B(2))
e2_B = pos(dp_B(3))
a2_B = abs(dp_B(4))
ka_B = 1/2-4*sum(Zc_B(a)*(2/sqrt(pi)*sqrt(v0)) for a in range(10))
def pw_B(m: Nat) -> Real:
    return abs(dw_B(m))
def st_B(i: Nat) -> Real:
    return pos(dst_B(i))
def Fa_B(l: Nat, a: Nat, o: Real, s: Real) -> Real:
    return sum(tk(o*(sh(i)*hq_B(a,b)),sl(l,i)+hs_B(a,b),s) for b in range(nq_B) for i in range(3))+tk(o*-Zc_B(a),v0,s)+sum(te(o*-cl_B(l,a*nJ_B+j),ga_B(nd_B+(a*nJ_B+j)),s) for j in range(nJ_B))
def Ca_B(l: Nat, a: Nat, ) -> Nat:
    @table(ng(0)+2)
    def P(j: Nat) -> Real:
        return Fa_B(l,a,1,gr(0,j))
    @table(ng(0)+2)
    def N(j: Nat) -> Real:
        return Fa_B(l,a,-1,gr(0,j))
    c = ca_B(l,a)
    return sum(0 if gr(0,j)<gr(0,j+1) and gr(0,j+1)<gr(0,j+2) and N(j+1)<=c+P(j+1) and N(j)<=c+P(j+1)+(P(j+1)-P(j+2))*(gr(0,j+1)-gr(0,j))/(gr(0,j+2)-gr(0,j+1)) else 1 for j in range(ng(0)))
assert all(gr(0,0)==0 and Ca_B(l,a,)==0 and Fa_B(l,a,-1,gr(0,ng(0)))<=ca_B(l,a)  for l in range(nL) for a in range(10))
def Fs_B(o: Real, s: Real) -> Real:
    return sum(te(o*sc_B(i),st_B(i),s) for i in range(ns_B))+(o*-1*(1/(e2_B+4*a2_B*s)) if 0<o*-1 else 0)
def Cs_B() -> Nat:
    @table(ng(3)+2)
    def P(j: Nat) -> Real:
        return Fs_B(1,gr(3,j))
    @table(ng(3)+2)
    def N(j: Nat) -> Real:
        return Fs_B(-1,gr(3,j))
    c = dp_B(5)
    return sum(0 if gr(3,j)<gr(3,j+1) and gr(3,j+1)<gr(3,j+2) and N(j+1)<=c+P(j+1) and N(j)<=c+P(j+1)+(P(j+1)-P(j+2))*(gr(3,j+1)-gr(3,j))/(gr(3,j+2)-gr(3,j+1)) else 1 for j in range(ng(3)))
assert (gr(3,0)==0 and Cs_B()==0 and Fs_B(-1,gr(3,ng(3)))<=dp_B(5) )
def tya_B(i: Nat) -> Nat: ...
def lna_B(i: Nat) -> Nat: ...
def ixa_B(i: Nat, j: Nat) -> Nat: ...
@table(nt_B(0))
def cha_B(i: Nat) -> Nat:
    return 8 if i==0 else cha_B(i-1)+(2 if tya_B(i-1)<3 else 0)
@table(nL,K2_B)
def tca_B(l: Nat, m: Nat) -> Real:
    return (cl_B(l,m) if m<10*nJ_B else 0)-cv_B(m)
@table(nL)
def tza_B(l: Nat) -> Real:
    return -sum(ca_B(l,a) for a in range(10))-cc_B-sum(sh(i)*sh(j)*KK(sl(l,i)+sl(l,j),0) for i in range(3) for j in range(3))/2
def cella_B(k: Nat, x: Real, y: Real, z: Real, u: Real, v: Real, w: Real) -> Real:
    H = u*u+v*v+w*w
    @table(lna_B(k))
    def X(m: Nat) -> Real:
        return x-gx_B(nd_B+ixa_B(k,m))
    @table(lna_B(k))
    def Y(m: Nat) -> Real:
        return y-gy_B(nd_B+ixa_B(k,m))
    @table(lna_B(k))
    def W(m: Nat) -> Real:
        return z-gz_B(nd_B+ixa_B(k,m))
    @table(lna_B(k))
    def s(m: Nat) -> Real:
        return sq3(X(m),Y(m),W(m))
    @table(lna_B(k))
    def r(m: Nat) -> Real:
        return 2*(abs(X(m))*u+abs(Y(m))*v+abs(W(m))*w)
    @table(lna_B(k))
    def l(m: Nat) -> Real:
        return s(m) if zero<=tca_B(k,ixa_B(k,m)) else max(0,s(m)-r(m))
    @table(lna_B(k))
    def e(m: Nat) -> Real:
        return tca_B(k,ixa_B(k,m))*exp(-(ga_B(nd_B+ixa_B(k,m))*l(m)))
    @table(lna_B(k))
    def b(m: Nat) -> Real:
        return -(ga_B(nd_B+ixa_B(k,m))*e(m)) if zero<=tca_B(k,ixa_B(k,m)) else (tca_B(k,ixa_B(k,m))*exp(-(ga_B(nd_B+ixa_B(k,m))*(s(m)+r(m)+H)))-e(m))/(s(m)+r(m)+H-l(m))
    return sum(e(m)+b(m)*(s(m)-l(m)) for m in range(lna_B(k)))-2*(abs(sum(b(m)*X(m) for m in range(lna_B(k))))*u+abs(sum(b(m)*Y(m) for m in range(lna_B(k))))*v+abs(sum(b(m)*W(m) for m in range(lna_B(k))))*w)+min(0,sum(b(m) for m in range(lna_B(k))))*H
def Ta_B(d: Nat, i: Nat, x: Real, y: Real, z: Real, u: Real, v: Real, w: Real) -> Nat:
    return 1 if d==0 else Ta_B(d-1,cha_B(i),x-u/2,y,z,u/2,v,w)+Ta_B(d-1,cha_B(i)+1,x+u/2,y,z,u/2,v,w) if tya_B(i)==0 else Ta_B(d-1,cha_B(i),x,y-v/2,z,u,v/2,w)+Ta_B(d-1,cha_B(i)+1,x,y+v/2,z,u,v/2,w) if tya_B(i)==1 else Ta_B(d-1,cha_B(i),x,y,z-w/2,u,v,w/2)+Ta_B(d-1,cha_B(i)+1,x,y,z+w/2,u,v,w/2) if tya_B(i)==2 else 0 if tya_B(i)-3<nL and 0<=tza_B(tya_B(i)-3)+cella_B(tya_B(i)-3,x,y,z,u,v,w) else 1
assert all(all(ixa_B(l,i)<K2_B for i in range(lna_B(l))) and all(sum(1 if ixa_B(l,i)==m else 0 for i in range(lna_B(l)))==1 or sum(1 if ixa_B(l,i)==m else 0 for i in range(lna_B(l)))==0 and 0<=tca_B(l,m) for m in range(K2_B)) for l in range(nL)) and all(Ta_B(200,i,-512 if i%2==0 else 512,-512 if i//2%2==0 else 512,-512 if i//4==0 else 512,512,512,512)==0 for i in range(8)) and all(abs(gx_B(nd_B+ixa_B(nL-1,m)))<=24 and abs(gy_B(nd_B+ixa_B(nL-1,m)))<=24 and abs(gz_B(nd_B+ixa_B(nL-1,m)))<=24 for m in range(lna_B(nL-1))) and 0<nL and sum(abs(tca_B(nL-1,ixa_B(nL-1,m)))*exp(-(ga_B(nd_B+ixa_B(nL-1,m))*1000000)) for m in range(lna_B(nL-1)))<=tza_B(nL-1)
def tyb_B(i: Nat) -> Nat: ...
def lnb_B(i: Nat) -> Nat: ...
def ixb_B(i: Nat, j: Nat) -> Nat: ...
@table(nt_B(1))
def chb_B(i: Nat) -> Nat:
    return 8 if i==0 else chb_B(i-1)+(2 if tyb_B(i-1)<3 else 0)
@table(nt_B(3),K3_B)
def tcb_B(l: Nat, m: Nat) -> Real:
    return (cv_B(m) if m<K2_B else 0)+pw_B(m)
@table(nt_B(3))
def tzb_B(l: Nat) -> Real:
    return -(mu_B+e1_B+e2_B)
def cellb_B(k: Nat, x: Real, y: Real, z: Real, u: Real, v: Real, w: Real) -> Real:
    H = u*u+v*v+w*w
    @table(lnb_B(k))
    def X(m: Nat) -> Real:
        return x-gx_B(nd_B+ixb_B(k,m))
    @table(lnb_B(k))
    def Y(m: Nat) -> Real:
        return y-gy_B(nd_B+ixb_B(k,m))
    @table(lnb_B(k))
    def W(m: Nat) -> Real:
        return z-gz_B(nd_B+ixb_B(k,m))
    @table(lnb_B(k))
    def s(m: Nat) -> Real:
        return sq3(X(m),Y(m),W(m))
    @table(lnb_B(k))
    def r(m: Nat) -> Real:
        return 2*(abs(X(m))*u+abs(Y(m))*v+abs(W(m))*w)
    @table(lnb_B(k))
    def l(m: Nat) -> Real:
        return s(m) if zero<=tcb_B(k,ixb_B(k,m)) else max(0,s(m)-r(m))
    @table(lnb_B(k))
    def e(m: Nat) -> Real:
        return tcb_B(k,ixb_B(k,m))*exp(-(ga_B(nd_B+ixb_B(k,m))*l(m)))
    @table(lnb_B(k))
    def b(m: Nat) -> Real:
        return -(ga_B(nd_B+ixb_B(k,m))*e(m)) if zero<=tcb_B(k,ixb_B(k,m)) else (tcb_B(k,ixb_B(k,m))*exp(-(ga_B(nd_B+ixb_B(k,m))*(s(m)+r(m)+H)))-e(m))/(s(m)+r(m)+H-l(m))
    return sum(e(m)+b(m)*(s(m)-l(m)) for m in range(lnb_B(k)))-2*(abs(sum(b(m)*X(m) for m in range(lnb_B(k))))*u+abs(sum(b(m)*Y(m) for m in range(lnb_B(k))))*v+abs(sum(b(m)*W(m) for m in range(lnb_B(k))))*w)+min(0,sum(b(m) for m in range(lnb_B(k))))*H
def Tb_B(d: Nat, i: Nat, x: Real, y: Real, z: Real, u: Real, v: Real, w: Real) -> Nat:
    return 1 if d==0 else Tb_B(d-1,chb_B(i),x-u/2,y,z,u/2,v,w)+Tb_B(d-1,chb_B(i)+1,x+u/2,y,z,u/2,v,w) if tyb_B(i)==0 else Tb_B(d-1,chb_B(i),x,y-v/2,z,u,v/2,w)+Tb_B(d-1,chb_B(i)+1,x,y+v/2,z,u,v/2,w) if tyb_B(i)==1 else Tb_B(d-1,chb_B(i),x,y,z-w/2,u,v,w/2)+Tb_B(d-1,chb_B(i)+1,x,y,z+w/2,u,v,w/2) if tyb_B(i)==2 else 0 if tyb_B(i)-3<nt_B(3) and 0<=tzb_B(tyb_B(i)-3)+cellb_B(tyb_B(i)-3,x,y,z,u,v,w) else 1
assert all(all(ixb_B(l,i)<K3_B for i in range(lnb_B(l))) and all(sum(1 if ixb_B(l,i)==m else 0 for i in range(lnb_B(l)))==1 or sum(1 if ixb_B(l,i)==m else 0 for i in range(lnb_B(l)))==0 and 0<=tcb_B(l,m) for m in range(K3_B)) for l in range(nt_B(3))) and all(Tb_B(200,i,-512 if i%2==0 else 512,-512 if i//2%2==0 else 512,-512 if i//4==0 else 512,512,512,512)==0 for i in range(8)) and all(abs(gx_B(nd_B+ixb_B(nt_B(3)-1,m)))<=24 and abs(gy_B(nd_B+ixb_B(nt_B(3)-1,m)))<=24 and abs(gz_B(nd_B+ixb_B(nt_B(3)-1,m)))<=24 for m in range(lnb_B(nt_B(3)-1))) and 0<nt_B(3) and sum(abs(tcb_B(nt_B(3)-1,ixb_B(nt_B(3)-1,m)))*exp(-(ga_B(nd_B+ixb_B(nt_B(3)-1,m))*1000000)) for m in range(lnb_B(nt_B(3)-1)))<=tzb_B(nt_B(3)-1)
def tyc_B(i: Nat) -> Nat: ...
def lnc_B(i: Nat) -> Nat: ...
def ixc_B(i: Nat, j: Nat) -> Nat: ...
@table(nt_B(2))
def chc_B(i: Nat) -> Nat:
    return 8 if i==0 else chc_B(i-1)+(2 if tyc_B(i-1)<3 else 0)
@table(1,K3_B)
def tcc_B(l: Nat, m: Nat) -> Real:
    return -(pw_B(m)/(2*ga_B(nd_B+m)))
@table(1)
def tzc_B(l: Nat) -> Real:
    return ka_B-a2_B
def cellc_B(k: Nat, x: Real, y: Real, z: Real, u: Real, v: Real, w: Real) -> Real:
    H = u*u+v*v+w*w
    @table(lnc_B(k))
    def X(m: Nat) -> Real:
        return x-gx_B(nd_B+ixc_B(k,m))
    @table(lnc_B(k))
    def Y(m: Nat) -> Real:
        return y-gy_B(nd_B+ixc_B(k,m))
    @table(lnc_B(k))
    def W(m: Nat) -> Real:
        return z-gz_B(nd_B+ixc_B(k,m))
    @table(lnc_B(k))
    def s(m: Nat) -> Real:
        return sq3(X(m),Y(m),W(m))
    @table(lnc_B(k))
    def r(m: Nat) -> Real:
        return 2*(abs(X(m))*u+abs(Y(m))*v+abs(W(m))*w)
    @table(lnc_B(k))
    def l(m: Nat) -> Real:
        return s(m) if zero<=tcc_B(k,ixc_B(k,m)) else max(0,s(m)-r(m))
    @table(lnc_B(k))
    def e(m: Nat) -> Real:
        return tcc_B(k,ixc_B(k,m))*exp(-(ga_B(nd_B+ixc_B(k,m))*l(m)))
    @table(lnc_B(k))
    def b(m: Nat) -> Real:
        return -(ga_B(nd_B+ixc_B(k,m))*e(m)) if zero<=tcc_B(k,ixc_B(k,m)) else (tcc_B(k,ixc_B(k,m))*exp(-(ga_B(nd_B+ixc_B(k,m))*(s(m)+r(m)+H)))-e(m))/(s(m)+r(m)+H-l(m))
    return sum(e(m)+b(m)*(s(m)-l(m)) for m in range(lnc_B(k)))-2*(abs(sum(b(m)*X(m) for m in range(lnc_B(k))))*u+abs(sum(b(m)*Y(m) for m in range(lnc_B(k))))*v+abs(sum(b(m)*W(m) for m in range(lnc_B(k))))*w)+min(0,sum(b(m) for m in range(lnc_B(k))))*H
def Tc_B(d: Nat, i: Nat, x: Real, y: Real, z: Real, u: Real, v: Real, w: Real) -> Nat:
    return 1 if d==0 else Tc_B(d-1,chc_B(i),x-u/2,y,z,u/2,v,w)+Tc_B(d-1,chc_B(i)+1,x+u/2,y,z,u/2,v,w) if tyc_B(i)==0 else Tc_B(d-1,chc_B(i),x,y-v/2,z,u,v/2,w)+Tc_B(d-1,chc_B(i)+1,x,y+v/2,z,u,v/2,w) if tyc_B(i)==1 else Tc_B(d-1,chc_B(i),x,y,z-w/2,u,v,w/2)+Tc_B(d-1,chc_B(i)+1,x,y,z+w/2,u,v,w/2) if tyc_B(i)==2 else 0 if tyc_B(i)-3<1 and 0<=tzc_B(tyc_B(i)-3)+cellc_B(tyc_B(i)-3,x,y,z,u,v,w) else 1
assert all(all(ixc_B(l,i)<K3_B for i in range(lnc_B(l))) and all(sum(1 if ixc_B(l,i)==m else 0 for i in range(lnc_B(l)))==1 or sum(1 if ixc_B(l,i)==m else 0 for i in range(lnc_B(l)))==0 and 0<=tcc_B(l,m) for m in range(K3_B)) for l in range(1)) and all(Tc_B(200,i,-512 if i%2==0 else 512,-512 if i//2%2==0 else 512,-512 if i//4==0 else 512,512,512,512)==0 for i in range(8)) and all(abs(gx_B(nd_B+ixc_B(1-1,m)))<=24 and abs(gy_B(nd_B+ixc_B(1-1,m)))<=24 and abs(gz_B(nd_B+ixc_B(1-1,m)))<=24 for m in range(lnc_B(1-1))) and 0<1 and sum(abs(tcc_B(1-1,ixc_B(1-1,m)))*exp(-(ga_B(nd_B+ixc_B(1-1,m))*1000000)) for m in range(lnc_B(1-1)))<=tzc_B(1-1)
c0_B = 36*cc_B-630*de-sum(hq_B(a,b)*hq_B(c,d)*KK(hs_B(a,b)+hs_B(c,d),dR_B(Rx_B(a),Ry_B(a),Rz_B(a),c)) for a in range(10) for b in range(nq_B) for c in range(10) for d in range(nq_B))/2
# core pairs
assert all(sum(0 if gc_B(k,m)==0 else 1 for k in range(5))==0 or gam<ga_B(m) for m in range(nd_B))
def ww_B(a: Real, x: Real, y: Real, z: Real, c: Real) -> Real:
    return qq(a+c)*(ov(a,a*c/(a+c),sq3(x-x,y-y,z-z))*p32)
assert psd(5,lambda k,h: (cS_B(k) if k==h else 0)-sum(0 if gc_B(k,i)==0 or gc_B(h,j)==0 else gc_B(k,i)*gc_B(h,j)*mk_B(i,j)**2*sum(wc(l)*ww_B(ma_B(i,j),mx_B(i,j),my_B(i,j),mz_B(i,j),wt(l)) for l in range(nw+1)) for i in range(nd_B) for j in range(nd_B)))
def cC_B(k: Nat) -> Real:
    return abs(dC_B(k))
assert all(sum(FA_B(k,i)*OV_B(i,j)*FA_B(k,j) for i in range(nd_B) for j in range(nd_B))<=1 and cC_B(k)<=2*cJ_B(k)-cS_B(k)-2*sum(FB_B(k*nr_B+l,i)*OV_B(i,j)*FB_B(k*nr_B+l,j) for l in range(nr_B) for i in range(nd_B) for j in range(nd_B)) for k in range(5))
c1_B = sum(cC_B(k)+sum(abs((gc_B(k,i) if i==j else 0)-cJ_B(k)*(FA_B(k,i)*FA_B(k,j))+sum(FA_B(5+(k*nr_B+l),i)*FB_B(k*nr_B+l,j)+FB_B(k*nr_B+l,i)*FA_B(5+(k*nr_B+l),j) for l in range(nr_B)))*(OV_B(i,i)+OV_B(j,j)) for i in range(nd_B) for j in range(nd_B)) for k in range(5))
# one-body operator
nF_B = 5+5*nr_B
def sg_B(l: Nat) -> Real:
    return cC_B(l) if l<5 else -1
@table(n0_B,np_B)
def PS_B(j: Nat, m: Nat) -> Real:
    return sum(pc_B(j,a)*OV_B(a,m) for a in range(nb_B))
@table(n0_B,np_B)
def YS_B(j: Nat, m: Nat) -> Real:
    return sum(yc_B(j,a)*OV_B(a,m) for a in range(np_B))
@table(n0_B,nF_B)
def PF_B(j: Nat, l: Nat) -> Real:
    return sum(FA_B(l,m)*PS_B(j,m) for m in range(nd_B))
@table(n0_B,n0_B)
def PP_B(i: Nat, j: Nat) -> Real:
    return sum(pc_B(j,a)*PS_B(i,a) for a in range(nb_B))
@table(n0_B,n0_B)
def XP_B(l: Nat, j: Nat) -> Real:
    return sum(Ec_B(l,i)*PP_B(i,j) for i in range(n0_B))
@table(n0_B,nb_B)
def xc_B(l: Nat, m: Nat) -> Real:
    return sum(Ec_B(l,i)*pc_B(i,m) for i in range(n0_B))
@table(n0_B,np_B)
def zc_B(j: Nat, m: Nat) -> Real:
    return yc_B(j,m)+(sum(sg_B(l)*PF_B(j,l)*FA_B(l,m) for l in range(nF_B)) if m<nd_B else 0)+(sum(XP_B(l,j)*xc_B(l,m) for l in range(n0_B))-mu_B*pc_B(j,m) if m<nb_B else 0)
nB_B = K3_B+5*nr_B+n0_B
def nn_B(v: Real, s: Real) -> Real:
    return exp(-(1/v*s))/(spi*sqrt(v))**3
def Gf_B(i: Nat, j: Nat) -> Real:
    d = ds_B(i,j)
    q = qq(ga_B(i))*qq(ga_B(j))
    return dp_B(5)*OV_B(i,j)+sum(sc_B(t)*(q*nn_B(1/ga_B(i)+st_B(t)+1/ga_B(j),d)) for t in range(ns_B))
@table(np_B,np_B)
def Gh_B(i: Nat, j: Nat) -> Real:
    return Gf_B(i,j) if j<=i else 0
@table(np_B,np_B)
def Gm_B(i: Nat, j: Nat) -> Real:
    return Gh_B(max(i,j),min(i,j))
def rs_B(n: Nat) -> Nat:
    return nd_B+n if n<K3_B else 0
def rl_B(n: Nat) -> Nat:
    return 1 if n<K3_B else nd_B if n<K3_B+5*nr_B else np_B
def rc_B(n: Nat, i: Nat) -> Real:
    return sqrt(pw_B(n)/qq(ga_B(nd_B+n))) if n<K3_B else FA_B(5+(n-K3_B),i) if n<K3_B+5*nr_B else zc_B(n-(K3_B+5*nr_B),i) if n<nB_B else lc_B(n-nB_B,i)
@table(nB_B+n0_B,np_B)
def RT_B(n: Nat, m: Nat) -> Real:
    return sum(rc_B(n,i)*Gm_B(rs_B(n)+i,m) for i in range(rl_B(n)))
def RG_B(n: Nat, k: Nat) -> Real:
    return sum(rc_B(k,i)*RT_B(n,rs_B(k)+i) for i in range(rl_B(k)))
@table(n0_B,n0_B)
def RP_B(i: Nat, j: Nat) -> Real:
    return RG_B(nB_B+i,nB_B+j)
@table(nB_B,n0_B)
def RU_B(i: Nat, j: Nat) -> Real:
    return RG_B(i,nB_B+j)-sum(Mc_B(i,l)*RP_B(l,j) for l in range(n0_B))/2
assert psd(n0_B,lambda i,j: (-1 if i==j else 0)- -sum(lc_B(i,m)*PS_B(j,m) for m in range(np_B))) and psd(nB_B,lambda i,j: (real(1) if i==j else 0)-(RG_B(i,j)-2*sum(Mc_B(j,l)*RU_B(i,l) for l in range(n0_B))))
@table(nb_B,K2_B)
def ua_B(a: Nat, b: Nat) -> Real:
    return ma_B(a,nd_B+b)
@table(nb_B,K2_B)
def ux_B(a: Nat, b: Nat) -> Real:
    return mx_B(a,nd_B+b)
@table(nb_B,K2_B)
def uy_B(a: Nat, b: Nat) -> Real:
    return my_B(a,nd_B+b)
@table(nb_B,K2_B)
def uz_B(a: Nat, b: Nat) -> Real:
    return mz_B(a,nd_B+b)
@table(nb_B,K2_B)
def uk_B(a: Nat, b: Nat) -> Real:
    return mk_B(a,nd_B+b)
@table(nb_B,nb_B)
def ba_B(a: Nat, b: Nat) -> Real:
    return ma_B(a,b)
@table(nb_B,nb_B)
def bx_B(a: Nat, b: Nat) -> Real:
    return mx_B(a,b)
@table(nb_B,nb_B)
def by_B(a: Nat, b: Nat) -> Real:
    return my_B(a,b)
@table(nb_B,nb_B)
def bz_B(a: Nat, b: Nat) -> Real:
    return mz_B(a,b)
@table(nb_B,nb_B)
def bk_B(a: Nat, b: Nat) -> Real:
    return mk_B(a,b)
@table(K2_B,K2_B)
def va_B(a: Nat, b: Nat) -> Real:
    return ma_B(nd_B+a,nd_B+b)
@table(K2_B,K2_B)
def vx_B(a: Nat, b: Nat) -> Real:
    return mx_B(nd_B+a,nd_B+b)
@table(K2_B,K2_B)
def vy_B(a: Nat, b: Nat) -> Real:
    return my_B(nd_B+a,nd_B+b)
@table(K2_B,K2_B)
def vz_B(a: Nat, b: Nat) -> Real:
    return mz_B(nd_B+a,nd_B+b)
@table(K2_B,K2_B)
def vk_B(a: Nat, b: Nat) -> Real:
    return mk_B(nd_B+a,nd_B+b)
@table(nb_B,np_B)
def HG_B(a: Nat, m: Nat) -> Real:
    return ka_B*TT_B(a,m)+sum(0 if cv_B(k)==zero else cv_B(k)*(uk_B(a,k)*(ov(ua_B(a,k),ga_B(m),dg2_B(ux_B(a,k),uy_B(a,k),uz_B(a,k),m))*p32)) for k in range(K2_B))
@table(nb_B,nb_B)
def LV_B(a: Nat, b: Nat) -> Real:
    return sum(cv_B(k)*(uk_B(b,k)*tt(ua_B(b,k),ga_B(a),dg2_B(ux_B(b,k),uy_B(b,k),uz_B(b,k),a))) for k in range(K2_B))
@table(K2_B,K2_B)
def vw_B(k: Nat, l: Nat) -> Real:
    return w2(k,l)*(cv_B(k)*cv_B(l)*vk_B(k,l)*p32)
@table(K2_B)
def on_B(k: Nat) -> Nat:
    return 0 if cv_B(k)==zero else 1
def V4_B(p: Real, x: Real, y: Real, z: Real) -> Real:
    @table(dm_B(11),dm_B(11))
    def q(c: Nat, d: Nat) -> Real:
        return 1/(ea_B(c)+ea_B(d)+p)
    @table(dm_B(11),dm_B(11))
    def u(c: Nat, d: Nat) -> Real:
        return (ea_B(c)+ea_B(d))*p*q(c,d)
    @table(dm_B(11),dm_B(11))
    def f(c: Nat, d: Nat) -> Real:
        return q(c,d)*sqrt(q(c,d))
    return sum(0 if on_B(k)==0 or on_B(l)==0 else vw_B(k,l)*(exp(-(u(cls_B(nd_B+k),cls_B(nd_B+l))*sq3(vx_B(k,l)-x,vy_B(k,l)-y,vz_B(k,l)-z)))*f(cls_B(nd_B+k),cls_B(nd_B+l))) for k in range(K2_B) for l in range(k+1))
@table(nb_B,nb_B)
def VV_B(a: Nat, b: Nat) -> Real:
    return bk_B(a,b)*V4_B(ba_B(a,b),bx_B(a,b),by_B(a,b),bz_B(a,b)) if b<=a else 0
@table(nb_B,nb_B)
def HH_B(a: Nat, b: Nat) -> Real:
    return ka_B*ka_B*ll(ga_B(a),ga_B(b),ds_B(a,b))+ka_B*(LV_B(a,b)+LV_B(b,a))+VV_B(max(a,b),min(a,b))
@table(n0_B,np_B)
def PH_B(j: Nat, m: Nat) -> Real:
    return sum(pc_B(j,a)*HG_B(a,m) for a in range(nb_B))
def RY_B(i: Nat, j: Nat) -> Real:
    return sum(yc_B(j,m)*PH_B(i,m) for m in range(np_B))
def RR_B(i: Nat, j: Nat) -> Real:
    return sum(pc_B(i,a)*HH_B(a,b)*pc_B(j,b) for a in range(nb_B) for b in range(nb_B))-RY_B(i,j)-RY_B(j,i)+sum(yc_B(j,m)*YS_B(i,m) for m in range(np_B))
assert psd(n0_B,lambda i,j: (-1 if i==j else 0)-(mu_B*PP_B(i,j)+1/e1_B*RR_B(i,j)-(sum(pc_B(j,a)*PH_B(i,a) for a in range(nb_B))+sum(sg_B(l)*(PF_B(i,l)*PF_B(j,l)) for l in range(nF_B)))-sum(XP_B(l,i)*XP_B(l,j) for l in range(n0_B))))
assert (-230.0960)<=show(c0_B-c1_B+36*mu_B-2*sum(Ec_B(l,j)*XP_B(l,j) for l in range(n0_B) for j in range(n0_B))+En_B)
# Slater determinant
@table(18,nh_B)
def HS_B(i: Nat, a: Nat) -> Real:
    return sum(hc_B(i,b)*OV_B(np_B+a,np_B+b) for b in range(nh_B))
@table(18,nh_B)
def hC_B(i: Nat, a: Nat) -> Real:
    return (hc_B(i,a)-sum(sum(hC_B(j,b)*HS_B(i,b) for b in range(nh_B))*hC_B(j,a) for j in range(i)))/sqrt(sum(hc_B(i,b)*HS_B(i,b) for b in range(nh_B))-sum(sum(hC_B(j,b)*HS_B(i,b) for b in range(nh_B))**2 for j in range(i)))
def hN_B(i: Nat) -> Real:
    return sum(hc_B(i,b)*HS_B(i,b) for b in range(nh_B))-sum(sum(hC_B(j,b)*HS_B(i,b) for b in range(nh_B))**2 for j in range(i))
assert all(0<hN_B(i) for i in range(18))
@table(nh_B,nh_B)
def hD_B(a: Nat, b: Nat) -> Real:
    return sum(hC_B(i,a)*hC_B(i,b) for i in range(18))
@table(nh_B,nh_B)
def ha_B(a: Nat, b: Nat) -> Real:
    return ma_B(np_B+a,np_B+b)
@table(nh_B,nh_B)
def hx_B(a: Nat, b: Nat) -> Real:
    return mx_B(np_B+a,np_B+b)
@table(nh_B,nh_B)
def hy_B(a: Nat, b: Nat) -> Real:
    return my_B(np_B+a,np_B+b)
@table(nh_B,nh_B)
def hz_B(a: Nat, b: Nat) -> Real:
    return mz_B(np_B+a,np_B+b)
@table(nh_B,nh_B)
def hk_B(a: Nat, b: Nat) -> Real:
    return mk_B(np_B+a,np_B+b)
@table(nh_B,nh_B)
def hw_B(a: Nat, b: Nat) -> Real:
    return hk_B(a,b)*qq(ha_B(a,b))
@table(nh_B,nh_B)
def hi_B(a: Nat, b: Nat) -> Real:
    return 1/ha_B(a,b)
def hE_B(a: Nat, c: Nat) -> Real:
    return sum(w2(a,b)*sum(w2(c,e)*((4*hD_B(a,b)*hD_B(c,e)-hD_B(a,e)*hD_B(b,c)-hD_B(a,c)*hD_B(b,e))*(hw_B(a,b)*hw_B(c,e)*KK(hi_B(a,b)+hi_B(c,e),sq3(hx_B(a,b)-hx_B(c,e),hy_B(a,b)-hy_B(c,e),hz_B(a,b)-hz_B(c,e))))) for e in range(c+1)) for b in range(a+1))
assert show(sum(hD_B(a,b)*TT_B(np_B+a,np_B+b) for a in range(nh_B) for b in range(nh_B))-2*sum(hD_B(a,b)*sum(Zc_B(c)*(hk_B(a,b)*(qq(ha_B(a,b))*KK(hi_B(a,b),dR_B(hx_B(a,b),hy_B(a,b),hz_B(a,b),c)))) for c in range(10)) for a in range(nh_B) for b in range(nh_B))+sum(w2(a,c)*hE_B(a,c) for a in range(nh_B) for c in range(a+1))/2+En_B)<(-212.2791)
```

The certificate's arrays, by value or by size: dn = [20, 12, 12]; ng = [3295, 7188, 6609, 1558]; gr: 4 × 7190; sh = [4.83641198875515, -5.839305957023459, 2.0028939682683093]; dsl: 20 × 3; vc: 13; dva: 13; wc: 13; dwa: 13; dr = [1e-14, 0.00010972947103734986, 6.5]; dm_A = [214, 525, 22, 30, 1110, 5, 16, 123, 52, 148, 500, 59]; nt_A = [465076, 539372, 108390, 1024]; tya_A: 465076; tyb_A: 539372; tyc_A: 108390; dp_A = [-0.125, -0.31919176314743214, 0.07919176214743215, 0.12, 0.18315888165284308, 2.6794984527189746e-13]; dg_A: 2747 × 4; hq_A: 10 × 5; dhs_A: 10 × 5; cl_A: 20 × 220; ca_A: 20 × 10; cv_A: 250; dw_A: 1360; sc_A: 16; dst_A: 16; FA_A: 620 × 739; FB_A: 615 × 739; gc_A: 5 × 739; cJ_A = [7.460526022039939, 12.686384178824035, 10.039922384064253, 10.047222210052578, 12.696943550276025]; cS_A = [0.842903071170973, 1.6760813158665082, 1.225502825971626, 1.2408983995651148, 1.6938431986200437]; dC_A = [7.482441892420489, 12.735842037195834, 10.071169153197115, 10.081779794877779, 12.74868498053697]; pc_A: 52 × 214; yc_A: 52 × 2599; Ec_A: 52 × 52; lc_A: 52 × 2599; Mc_A: 2027 × 52; hc_A: 18 × 148; dea_A: 4663; cls_A: 2747; lna_A = [141, 140, 140, 140, 141, 141, 144, 144, 144, 142, 143, 143, 143, 143, 144, 144, 145, 145, 145, 145]; ixa_A: 20 × 145; lnc_A = [1170]; ixc_A: 1 × 1170; lnb_A: 1024; ixb_A: 1024 × 294; dm_B = [214, 525, 22, 30, 1106, 5, 16, 123, 52, 148, 500, 59]; nt_B = [443126, 537576, 102910, 1024]; tya_B: 443126; tyb_B: 537576; tyc_B: 102910; dp_B = [-0.125, -0.40906740951450715, 0.12906740851450715, 0.12, 0.18280174351671571, 2.679731693718986e-13]; dg_B: 2743 × 4; hq_B: 10 × 5; dhs_B: 10 × 5; cl_B: 20 × 220; ca_B: 20 × 10; cv_B: 250; dw_B: 1356; sc_B: 16; dst_B: 16; FA_B: 620 × 739; FB_B: 615 × 739; gc_B: 5 × 739; cJ_B = [10.053877685832811, 10.04254169406501, 12.697578119047133, 7.471972949496293, 12.706302503277211]; cS_B = [1.2519020801454623, 1.2301179529667954, 1.6961811413382186, 0.8571776293151916, 1.710744845759849]; dC_B = [10.088162309543664, 10.076009520692338, 12.754497653493546, 7.492032413315901, 12.758839548683335]; pc_B: 52 × 214; yc_B: 52 × 2595; Ec_B: 52 × 52; lc_B: 52 × 2595; Mc_B: 2023 × 52; hc_B: 18 × 148; dea_B: 4651; cls_B: 2743; lna_B = [140, 140, 140, 141, 141, 141, 141, 141, 142, 142, 142, 143, 143, 143, 145, 145, 145, 144, 145, 145]; ixa_B: 20 × 145; lnc_B = [1166]; ixc_B: 1 × 1166; lnb_B: 1024; ixb_B: 1024 × 288.

The calls to `show` printed:

```text
[-230.1777979490345665825046 +/- 1.86e-13]
[-212.2709356781797204738460 +/- 1.84e-8]
[-230.0940429938155393635446 +/- 2.08e-13]
[-212.2792344424420236531637 +/- 1.54e-8]
```

## Proof

Comments that start with `-->` or `/->` are Lean's own output: what is new in the first goal and its hypotheses before the next tactic, apart from very long entries. In them, … is a subterm that hasn't changed since that goal or hypothesis was last shown.

```lean
noncomputable section
open MeasureTheory Real Finset Function
namespace Z
section
abbrev S := SchwartzMap Space ℝ
def gf (a : ℝ) (P x : Space) : ℝ := exp (-(a*‖x-P‖^2))
lemma nsq (x : Space) : ‖x‖^2 = x 0^2+x 1^2+x 2^2 := by
  simp [EuclideanSpace.norm_sq_eq, Fin.sum_univ_three]
lemma gf_pos (a P x) : 0 < gf a P x := exp_pos _
lemma gf_mul {a b : ℝ} (h : 0 < a+b) (A B x) : gf a A x*gf b B x =
    exp (-(a*b/(a+b)*‖A-B‖^2))*gf (a+b) ((a+b)⁻¹ • (a•A+b•B)) x := by
  simp only [gf, ← exp_add, nsq]; congr 1; simp; field_simp; ring
lemma int3 (f g h : ℝ → ℝ) : ∫ x : Space, f (x 0)*g (x 1)*h (x 2) = (∫ x, f x)*(∫ x, g x)*∫ x, h x := …  -- left out, as it's much like another proof
lemma gf3 (a P x) : gf a P x = exp (-a*(x 0-P 0)^2)*exp (-a*(x 1-P 1)^2)*exp (-a*(x 2-P 2)^2) := by
  simp only [gf, ← exp_add, nsq]; congr 1; simp; ring
lemma g1 (a p : ℝ) : ∫ x, exp (-a*(x-p)^2) = √(π/a) := by
  rw [integral_sub_right_eq_self (fun x => exp (-a*x^2)), integral_gaussian]
lemma gf_int (a P) : ∫ x, gf a P x = √(π/a)^3 := by
  simp only [gf3]
  --> ⊢ ∫ (x : Space), rexp (-a * (x.ofLp 0 - P.ofLp 0) ^ 2) * rexp (-a * (x.ofLp 1 - P.ofLp 1) ^ 2) * rexp (-a * (x.ofLp 2 - P.ofLp 2) ^ 2) = √(π / a) ^ 3
  rw [int3 (fun x => exp (-a*(x-P 0)^2)) (fun x => exp (-a*(x-P 1)^2)) (fun x => exp (-a*(x-P 2)^2)),g1,g1,g1]; /-> ⊢ √(π / a) * √(π / a) * √(π / a) = √(π / a) ^ 3 -/ ring
lemma gf_ov {a b : ℝ} (h : 0 < a+b) (A B) : ∫ x, gf a A x*gf b B x = exp (-(a*b/(a+b)*‖A-B‖^2))*√(π/(a+b))^3 := by
  simp only [gf_mul h, integral_const_mul, gf_int]
lemma gf_ovi {a b : ℝ} (h : 0 < a+b) (A B) : Integrable fun x => gf a A x*gf b B x :=
  .of_integral_ne_zero (by rw [gf_ov h]; /-> ⊢ rexp (-(a * b / (a + b) * ‖A - B‖ ^ 2)) * √(π / (a + b)) ^ 3 ≠ 0 -/ positivity)
lemma ov_eq {a b : ℝ} (h : 0 < a+b) (d) : Numerics.ov a b d*√π^3 = exp (-(a*b/(a+b)*d))*√(π/(a+b))^3 := by
  simp only [Numerics.ov, mul_one_div]
  --> ⊢ rexp (-(a * b / (a + b) * d)) * (1 / (a + b) * √(1 / (a + b))) * √π ^ 3 = …
  rw [div_eq_mul_one_div π, sqrt_mul pi_pos.le, mul_pow, pow_succ (√(1/(a+b))), sq_sqrt (by positivity)]; /-> ⊢ … = rexp (-(a * b / (a + b) * d)) * (√π ^ 3 * (1 / (a + b) * √(1 / (a + b)))) -/ ring
def g0 (a : ℝ) (h : 0 < a) : S where
  toFun x := exp (-a*‖x‖^2)
  smooth' := (contDiff_const.mul (contDiff_norm_sq ℝ)).exp
  decay' k n := by
    have t : HasTemperateGrowth fun x : Space => -a*‖x‖^2 := by fun_prop
    obtain ⟨l,C,hC,H⟩ := t.norm_iteratedFDeriv_le_uniform n
    set m : ℕ := k+l*n
    refine ⟨n.factorial*(C+1)^n*exp (m^2/a), fun x => ?_⟩
    have e : 1+‖x‖ ≤ exp ‖x‖ := by linarith [add_one_le_exp ‖x‖]
    have o : 1 ≤ (C+1)*exp ‖x‖^l := one_le_mul_of_one_le_of_one_le (by linarith) (one_le_pow₀ (by simp))
    have := norm_iteratedFDeriv_comp_le (n := n) contDiff_exp t.1 (by exact_mod_cast le_top) x (C := exp (-a*‖x‖^2)) (D := (C+1)*exp ‖x‖^l)
      (fun i _ => by simp [norm_iteratedFDeriv_eq_norm_iteratedDeriv, iteratedDeriv_eq_iterate])
      (fun i h1 h2 => (H i h2 x).trans (le_trans (by gcongr; linarith) (le_self_pow₀ o (by omega))))
    calc _ ≤ exp ‖x‖^k*(n.factorial*exp (-a*‖x‖^2)*((C+1)*exp ‖x‖^l)^n) := by
          gcongr; linarith; exact this
      _ = n.factorial*(C+1)^n*exp (m*‖x‖+ -a*‖x‖^2) := by rw [exp_add, exp_nat_mul, mul_pow]; simp only [m]; ring
      _ ≤ _ := by gcongr; rw [le_div_iff₀ h]; nlinarith [sq_nonneg (m-a*‖x‖/2), sq_nonneg (a*‖x‖)]
structure Ga where
  (a x y z : ℝ)
  h : 0 < a
def Ga.P (g : Ga) : Space := !₂[g.x,g.y,g.z]
def Ga.s (g : Ga) : S := SchwartzMap.compSubConstCLM ℝ g.P (g0 g.a g.h)
lemma Ga.ap (g : Ga) (x) : g.s x = gf g.a g.P x := by rw [gf, ← neg_mul]; /-> ⊢ g.s x = rexp (-g.a * ‖x - g.P‖ ^ 2) -/ rfl
def Ga.d (g h : Ga) : ℝ := (g.x-h.x)*(g.x-h.x)+(g.y-h.y)*(g.y-h.y)+(g.z-h.z)*(g.z-h.z)
lemma Ga.de (g h : Ga) : ‖g.P-h.P‖^2 = g.d h := by rw [nsq]; /-> ⊢ (g.P - h.P).ofLp 0 ^ 2 + (g.P - h.P).ofLp 1 ^ 2 + (g.P - h.P).ofLp 2 ^ 2 = g.d h -/ simp [Ga.P, Ga.d, sq]
def Ga.m (g h : Ga) : Ga := ⟨g.a+h.a, (g.a*g.x+h.a*h.x)/(g.a+h.a), (g.a*g.y+h.a*h.y)/(g.a+h.a), (g.a*g.z+h.a*h.z)/(g.a+h.a), add_pos g.h h.h⟩
def Ga.k (g h : Ga) := exp (-(g.a*h.a/(g.a+h.a)*g.d h))
def Ga.o (g h : Ga) := Numerics.ov g.a h.a (g.d h)*√π^3
lemma Ga.mul (g h : Ga) (x) : g.s x*h.s x = g.k h*(g.m h).s x := by
  simp only [Ga.ap, gf_mul (add_pos g.h h.h), Ga.de, Ga.k]; congr 2
  --> ⊢ (g.a + h.a)⁻¹ • (g.a • g.P + h.a • h.P) = (g.m h).P
  ext i; /-> i : Fin 3  ⊢ ((g.a + h.a)⁻¹ • (g.a • g.P + h.a • h.P)).ofLp i = (g.m h).P.ofLp i -/ fin_cases i <;> simp [Ga.P, Ga.m] <;> ring
def ml : S →ₗ[ℝ] S →ₗ[ℝ] S := LinearMap.mk₂ ℝ (fun f g => SchwartzMap.pairing (ContinuousLinearMap.mul ℝ ℝ) f g)
  (by intros; simp) (by intros; simp) (by intros; simp) (by intros; simp)
@[simp] lemma ml_ap (f g x) : ml f g x = f x*g x := rfl
abbrev Bi := S →ₗ[ℝ] S →ₗ[ℝ] ℝ
def ip : Bi := ml.compr₂ (SchwartzMap.integralCLM ℝ (volume : Measure Space)).toLinearMap
lemma ip_ap (f g) : ip f g = ∫ x, f x*g x := rfl
lemma i2 (f g : S) : Integrable fun x => f x*g x := (ml f g).integrable
lemma i3 (h f g : S) : Integrable fun x => h x*f x*g x := i2 (ml h f) g
lemma ip_c (f g) : ip f g = ip g f := by simp [ip_ap, mul_comm]
lemma ip_n (f) : 0 ≤ ip f f := integral_nonneg fun _ => mul_self_nonneg _
def D (k : Fin 3) : S →ₗ[ℝ] S := (LineDeriv.lineDerivOpCLM ℝ S (EuclideanSpace.single k 1 : Space)).toLinearMap
lemma D_ap (k f x) : D k f x = fderiv ℝ f x (EuclideanSpace.single k 1) := rfl
lemma ibp (k f g) : ip (D k f) g = -ip f (D k g) := by
  have := SchwartzMap.integral_mul_lineDerivOp_right_eq_neg_left (μ := volume) f g (EuclideanSpace.single k 1)
  --> this : ∫ (x : Space), f x * (LineDeriv.lineDerivOp (EuclideanSpace.single k 1) g) x = -∫ (x : Space), (LineDeriv.lineDerivOp (EuclideanSpace.single k 1) f) x * g x
  exact neg_eq_iff_eq_neg.1 this.symm
def La : S →ₗ[ℝ] S := -∑ k, D k ∘ₗ D k
def dd : Bi := ip ∘ₗ La
lemma dd_ap (f g) : dd f g = ∑ k, ip (D k f) (D k g) := by simp [dd, La, ibp _ (D _ f)]
lemma dd_c (f g) : dd f g = dd g f := by simp only [dd_ap, ip_c (D _ f)]
lemma Ga.ip (g h : Ga) : Z.ip g.s h.s = g.o h := by
  simp only [ip_ap, Ga.ap, gf_ov (add_pos g.h h.h), Ga.o, ov_eq (add_pos g.h h.h), Ga.de]
lemma Ga.ml (g h : Ga) : Z.ml g.s h.s = g.k h • (g.m h).s := by ext x; /-> x : Space  ⊢ ((Z.ml g.s) h.s) x = (g.k h • (g.m h).s) x -/ simp [Ga.mul]
lemma hco (k : Fin 3) (x : Space) : HasFDerivAt (fun x : Space => x k) (EuclideanSpace.proj k : Space →L[ℝ] ℝ) x :=
  (EuclideanSpace.proj k : Space →L[ℝ] ℝ).hasFDerivAt
lemma Ga.D1 (g : Ga) (k x) : D k g.s x = -2*g.a*(x k-g.P k)*g.s x := by
  have : HasFDerivAt (gf g.a g.P) _ x := (((hasFDerivAt_id x).sub_const g.P).norm_sq.const_mul g.a).neg.exp
  --> this : HasFDerivAt (gf g.a g.P) (rexp ((-fun y => g.a * ‖id y - g.P‖ ^ 2) x) • -(g.a • 2 • (innerSL ℝ) (id x - g.P) ∘SL ContinuousLinearMap.id ℝ Space)) x
  rw [D_ap, funext g.ap, this.fderiv]; simp [gf, EuclideanSpace.inner_single_right]; /-> ⊢ rexp (-(g.a * ‖x - g.P‖ ^ 2)) * (g.a * (2 * (x.ofLp k - g.P.ofLp k))) = 2 * g.a * (x.ofLp k - g.P.ofLp k) * rexp (-(g.a * ‖x - g.P‖ ^ 2)) -/ ring
lemma Ga.D2 (g : Ga) (k x) : D k (D k g.s) x = (4*g.a^2*(x k-g.P k)^2-2*g.a)*g.s x := by
  have := (((hco k x).sub_const (g.P k)).const_mul (-2*g.a)).fun_mul (g.s.hasFDerivAt x)
  --> this : HasFDerivAt (fun i => -2 * g.a * (i.ofLp k - g.P.ofLp k) * g.s i) ((-2 * g.a * (x.ofLp k - g.P.ofLp k)) • fderiv ℝ (⇑g.s) x + g.s x • (-2 * g.a) • EuclideanSpace.proj k) x
  rw [D_ap, funext (g.D1 k), this.fderiv]; simp [← D_ap, g.D1]; /-> ⊢ 2 * g.a * (x.ofLp k - g.P.ofLp k) * (2 * g.a * (x.ofLp k - g.P.ofLp k) * g.s x) + -(g.s x * (2 * g.a)) = … -/ ring
lemma mi {a : ℝ} (h : 0 < a) (n : ℕ) : Integrable fun x : ℝ => x^n*exp (-a*x^2) := …  -- left out, as it's much like another proof
lemma mr {a : ℝ} (h : 0 < a) (n : ℕ) : ∫ x : ℝ, x^(n+1)*exp (-a*x^2) = n/(2*a)*∫ x : ℝ, x^(n-1)*exp (-a*x^2) := …  -- left out, as it's proved elsewhere
lemma m4 {a : ℝ} (h : 0 < a) (p A B s t u v : ℝ) : ∫ x, (s*(x-A)^2+t)*(u*(x-B)^2+v)*exp (-a*(x-p)^2) =
    √(π/a)*((s*((p-A)^2+1/(2*a))+t)*(u*((p-B)^2+1/(2*a))+v)+s*u*(2*(p-A)*(p-B)/a+1/(2*a^2))) := by
  rw [← integral_add_right_eq_self _ p]
  --> ⊢ ∫ (x : ℝ), (s * (x + p - A) ^ 2 + t) * (u * (x + p - B) ^ 2 + v) * rexp (-a * (x + p - p) ^ 2) ∂volume = …
  let c := s*(p-A)^2+t; let d := u*(p-B)^2+v
  trans ∫ x : ℝ, ∑ n : Fin 5, ![c*d,2*c*u*(p-B)+2*d*s*(p-A),c*u+d*s+4*s*u*(p-A)*(p-B),2*s*u*(2*p-A-B),s*u] n*(x^n.1*exp (-a*x^2))
  --> ⊢ … = ∫ (x : ℝ), ∑ n, ![c * d, 2 * c * u * (p - B) + 2 * d * s * (p - A), c * u + d * s + 4 * s * u * (p - A) * (p - B), 2 * s * u * (2 * p - A - B), s * u] n * (x ^ ↑n * rexp (-a * x ^ 2))
  · congr 1; ext x; simp [Fin.sum_univ_five, c, d]; /-> x : ℝ  ⊢ (long) -/ ring
  --> ⊢ ∫ (x : ℝ), ∑ n, ![c * d, 2 * c * u * (p - B) + 2 * d * s * (p - A), c * u + d * s + 4 * s * u * (p - A) * (p - B), 2 * s * u * (2 * p - A - B), s * u] n * (x ^ ↑n * rexp (-a * x ^ 2)) = …
  rw [integral_finsetSum _ fun (n : Fin 5) _ => (mi h n).const_mul _]
  --> ⊢ ∑ i, ∫ (a_1 : ℝ), … i * (a_1 ^ ↑i * rexp (-a * a_1 ^ 2)) = …
  simp only [integral_const_mul, Fin.sum_univ_five, show (0:Fin 5).1=0 from rfl, show (1:Fin 5).1=1 from rfl, show (2:Fin 5).1=2 from rfl, show (3:Fin 5).1=3 from rfl, show (4:Fin 5).1=4 from rfl,
    mr h 3, mr h 2, mr h 1, mr h 0, Nat.reduceSub, pow_zero, one_mul, integral_gaussian]
  generalize √(π/a) = r
  --> r : ℝ  ⊢ (long)
  simp [c,d]; /-> ⊢ (s * (p - A) ^ 2 + t) * (u * (p - B) ^ 2 + v) * r + ((s * (p - A) ^ 2 + t) * u + (u * (p - B) ^ 2 + v) * s + 4 * s * u * (p - A) * (p - B)) * (a⁻¹ * 2⁻¹ * r) + s * u * (3 / (2 * a) * (a⁻¹ * 2⁻¹ * r)) = r * ((s * ((p - A) ^ 2 + a⁻¹ * 2⁻¹) + t) * (u * ((p - B) ^ 2 + a⁻¹ * 2⁻¹) + v) + s * u * (2 * (p - A) * (p - B) / a + (a ^ 2)⁻¹ * 2⁻¹)) -/ ring
lemma m43 (g h : Ga) (s t u v : Fin 3 → ℝ) (f f' : S) (H : ∀ x, f x = (∏ k, (s k*(x k-g.P k)^2+t k))*g.s x)
    (H' : ∀ x, f' x = (∏ k, (u k*(x k-h.P k)^2+v k))*h.s x) : ip f f' = g.o h*∏ k,
    (let q := (g.a+h.a)⁻¹; let d := (g.P k-h.P k)^2*q^2; (s k*(h.a^2*d+q/2)+t k)*(u k*(g.a^2*d+q/2)+v k)+s k*u k*(q^2/2-2*g.a*h.a*d*q)) := by
  have p := add_pos g.h h.h
  --> p : 0 < g.a + h.a
  let F k (x : ℝ) := (s k*(x-g.P k)^2+t k)*(u k*(x-h.P k)^2+v k)*exp (-(g.a+h.a)*(x-(g.m h).P k)^2)
  trans g.k h*∏ k, ∫ x, F k x
  --> ⊢ (ip f) f' = g.k h * ∏ k, ∫ (x : ℝ), F k x
  · rw [Fin.prod_univ_three, ← int3, ← integral_const_mul, ip_ap]; congr 1; ext x
    --> x : Space  ⊢ f x * f' x = g.k h * (F 0 (x.ofLp 0) * F 1 (x.ofLp 1) * F 2 (x.ofLp 2))
    rw [H,H',mul_mul_mul_comm,Ga.mul,Ga.ap,gf3]; simp only [F, Fin.prod_univ_three, show (g.m h).a = g.a+h.a from rfl]; ac_rfl
  --> ⊢ g.k h * ∏ k, ∫ (x : ℝ), F k x = …
  simp only [F, m4 p, prod_mul_distrib, Fin.prod_const]
  rw [Ga.o, ov_eq p, ← mul_assoc]; congr 2; ext k
  --> k : Fin 3  ⊢ (long)
  rw [show (g.m h).P k = (g.a*g.P k+h.a*h.P k)/(g.a+h.a) by fin_cases k <;> rfl]
  field_simp; ring
lemma Ga.D3 (g : Ga) (l x) : D l (D l g.s) x = (∏ k, ((if k=l then 4*g.a^2 else 0)*(x k-g.P k)^2+if k=l then -2*g.a else 1))*g.s x := by
  rw [g.D2, prod_eq_single l] <;> simp +contextual [sub_eq_add_neg]
def Ga.t (g h : Ga) := let m := g.a*h.a/(g.a+h.a); m*(6-4*m*g.d h)*g.o h
def Ga.l (g h : Ga) := let m := g.a*h.a/(g.a+h.a); m*m*(60-80*m*g.d h+16*(m*g.d h)^2)*g.o h
lemma Ga.dd (g h : Ga) : Z.ip (La g.s) h.s = g.t h := by
  have p := add_pos g.h h.h
  --> p : 0 < g.a + h.a
  have := fun l => m43 g h _ _ 0 1 _ h.s (g.D3 l) (by simp)
  --> this : ∀ (l : Fin 3), (Z.ip ((D l) ((D l) g.s))) h.s = g.o h * ∏ k, have q := (g.a + h.a)⁻¹; have d := (g.P.ofLp k - h.P.ofLp k) ^ 2 * q ^ 2; ((if k = l then 4 * g.a ^ 2 else 0) * (h.a ^ 2 * d + q / 2) + if k = l then -2 * g.a else 1) * (0 k * (g.a ^ 2 * d + q / 2) + 1 k) + (if k = l then 4 * g.a ^ 2 else 0) * 0 k * (q ^ 2 / 2 - 2 * g.a * h.a * d * q)
  simp [La, this, Fin.sum_univ_three, Fin.prod_univ_three, Ga.t, Ga.d, Ga.P]; field_simp; /-> ⊢ g.o h * g.a * (-(4 * g.a * (h.a ^ 2 * (g.z - h.z) ^ 2 * 2 + (g.a + h.a)) + -((g.a + h.a) ^ 2 * 2 ^ 2)) + (-(4 * g.a * (h.a ^ 2 * 2 * (g.y - h.y) ^ 2 + (g.a + h.a)) + -((g.a + h.a) ^ 2 * 2 ^ 2)) + -(4 * g.a * (h.a ^ 2 * 2 * (g.x - h.x) ^ 2 + (g.a + h.a)) + -((g.a + h.a) ^ 2 * 2 ^ 2)))) = g.o h * g.a * h.a * 2 * ((g.a + h.a) * 6 - 4 * g.a * h.a * ((g.x - h.x) ^ 2 + (g.y - h.y) ^ 2 + (g.z - h.z) ^ 2)) -/ ring
lemma Ga.ll (g h : Ga) : Z.ip (La g.s) (La h.s) = g.l h := by
  have p := add_pos g.h h.h
  --> p : 0 < g.a + h.a
  have := fun l k => m43 g h _ _ _ _ _ _ (g.D3 l) (h.D3 k)
  simp [La, this, Fin.sum_univ_three, Fin.prod_univ_three, Ga.l, Ga.d, Ga.P]; field_simp; ring
lemma bsum (B : Bi) {ι κ} (s : Finset ι) (t : Finset κ) (c : ι → ℝ) (d : κ → ℝ) (f : ι → S) (g : κ → S) :
    B (∑ i ∈ s, c i • f i) (∑ j ∈ t, d j • g j) = ∑ i ∈ s, ∑ j ∈ t, c i*B (f i) (g j)*d j := by
  rw [sum_comm]; simp [mul_sum, mul_comm]
lemma sap {ι} (s : Finset ι) (f : ι → S) (x) : (∑ i ∈ s, f i) x = ∑ i ∈ s, f i x := by simp
lemma sym2 (n) (f : ℕ → ℕ → ℝ) (h : ∀ a b, f a b = f b a) :
    ∑ a ∈ range n, ∑ b ∈ range n, f a b = ∑ a ∈ range n, ∑ b ∈ range (a+1), (if a=b then 1 else 2)*f a b := by
  induction n with
  | zero => simp
  | succ n ih =>
    conv_rhs => rw [sum_range_succ, ← ih, sum_range_succ]
    have : ∑ b ∈ range n, (if n=b then 1 else 2)*f n b = 2*∑ b ∈ range n, f n b := by
      rw [mul_sum]; exact sum_congr rfl fun b hb => by rw [if_neg (mem_range.1 hb).ne']
    rw [this]; simp [sum_range_succ, sum_add_distrib, h _ n]; ring

def IsI {X} [MeasureSpace X] (f : X → ℝ) (v : ℝ) := Integrable f ∧ ∫ x, f x = v
section
variable {X : Type} [MeasureSpace X] {f g : X → ℝ} {u v : ℝ}
lemma isI (h : Integrable f) : IsI f (∫ x, f x) := ⟨h,rfl⟩
lemma IsI.add (a : IsI f u) (b : IsI g v) : IsI (fun x => f x+g x) (u+v) := ⟨a.1.add b.1, by rw [integral_add a.1 b.1,a.2,b.2]⟩
lemma IsI.sub (a : IsI f u) (b : IsI g v) : IsI (fun x => f x-g x) (u-v) := ⟨a.1.sub b.1, by rw [integral_sub a.1 b.1,a.2,b.2]⟩
lemma IsI.mul (a : IsI f u) (c : ℝ) : IsI (fun x => c*f x) (c*u) := ⟨a.1.const_mul c, by rw [integral_const_mul,a.2]⟩
lemma IsI.sum' {ι} (s : Finset ι) {f : ι → X → ℝ} {u : ι → ℝ} (a : ∀ i ∈ s, IsI (f i) (u i)) : IsI (fun x => ∑ i ∈ s, f i x) (∑ i ∈ s, u i) :=
  ⟨integrable_finsetSum _ fun i h => (a i h).1, by rw [integral_finsetSum _ fun i h => (a i h).1]; exact sum_congr rfl fun i h => (a i h).2⟩
lemma IsI.sum {ι} (s : Finset ι) {f : ι → X → ℝ} {u : ι → ℝ} (a : ∀ i, IsI (f i) (u i)) : IsI (fun x => ∑ i ∈ s, f i x) (∑ i ∈ s, u i) := .sum' s fun i _ => a i
lemma IsI.c (a : IsI f u) (h : ∀ x, f x = g x) (e : u = v) : IsI g v := funext h ▸ e ▸ a
lemma IsI.le (a : IsI f u) (b : IsI g v) (h : ∀ x, f x ≤ g x) : u ≤ v := a.2 ▸ b.2 ▸ integral_mono a.1 b.1 h
lemma IsI.nn (a : IsI f u) (h : ∀ x, 0 ≤ f x) : 0 ≤ u := a.2 ▸ integral_nonneg h
end
lemma ipI (f g : S) : IsI (fun x => f x*g x) (ip f g) := isI (i2 f g)
lemma IsI.prod {F : Space × Space → ℝ} {g v} (m : Measurable F) (p : ∀ x, 0 ≤ F x) (a : ∀ x, IsI (fun y => F (x,y)) (g x)) (b : IsI g v) : IsI F v := by
  have : Integrable F := (integrable_prod_iff m.aestronglyMeasurable).2 ⟨.of_forall fun x => (a x).1, by simpa only [norm_of_nonneg (p _), (a _).2] using b.1⟩
  exact ⟨this, (integral_prod _ this).trans (by simpa only [(a _).2] using b.2)⟩
lemma gfI {a b : ℝ} (h : 0 < a+b) (A B) : IsI (fun x => gf a A x*gf b B x) (exp (-(a*b/(a+b)*‖A-B‖^2))*√(π/(a+b))^3) := ⟨gf_ovi h A B, gf_ov h A B⟩
def Ga.w (g h : Ga) (c : ℝ) := let b := h.a*c/(h.a+c); √(π/(h.a+c))^3*(Numerics.ov g.a b (g.d h)*√π^3)
lemma Ga.wI (g h : Ga) (c : ℝ) (a : 0 < g.a+2*c) (b : 0 < h.a+2*c) :
    IsI (fun x : Space × Space => g.s x.1*(h.s x.2*exp (-(c*‖x.2-x.1‖^2)))) (g.w h c) := by
  have p : 0 < h.a+c := by linarith [h.h]
  have q : 0 < g.a+h.a*c/(h.a+c) := by rw [add_div' _ _ _ p.ne']; apply div_pos _ p; /-> ⊢ 0 < g.a * (h.a + c) + h.a * c -/ nlinarith [mul_pos a h.h, mul_pos b g.h]
  simp only [Ga.ap]
  --> ⊢ IsI (fun x => gf g.a g.P x.1 * (gf h.a h.P x.2 * rexp (-(c * ‖x.2 - x.1‖ ^ 2)))) (g.w h c)
  refine .prod (by unfold gf; fun_prop) (fun x => by unfold gf; positivity) (fun x => (gfI p h.P x).mul (gf g.a g.P x)) ?_
  --> ⊢ IsI (fun x => gf g.a g.P x * (rexp (-(h.a * c / (h.a + c) * ‖h.P - x‖ ^ 2)) * √(π / (h.a + c)) ^ 3)) (g.w h c)
  refine ((gfI q g.P h.P).mul (√(π/(h.a+c))^3)).c (fun x => ?_) (by simp only [Ga.w, ov_eq q, Ga.de])
  --> x : Space  ⊢ √(π / (h.a + c)) ^ 3 * (gf g.a g.P x * gf (h.a * c / (h.a + c)) h.P x) = …
  simp only [gf, norm_sub_rev h.P]; /-> ⊢ √(π / (h.a + c)) ^ 3 * (rexp (-(g.a * ‖x - g.P‖ ^ 2)) * rexp (-(h.a * c / (h.a + c) * ‖x - h.P‖ ^ 2))) = rexp (-(g.a * ‖x - g.P‖ ^ 2)) * (rexp (-(h.a * c / (h.a + c) * ‖x - h.P‖ ^ 2)) * √(π / (h.a + c)) ^ 3) -/ ring
end
section
open Numerics (KK)
def Kb (T s : ℝ) := ∫ t in (0:ℝ)..T, exp (-s*t^2)
lemma KK_eq {v : ℝ} (h : 0 < v) (s) : KK v s = 2/√π*Kb (√v)⁻¹ s := by
  have hv := sqrt_pos.2 h
  --> hv : 0 < √v
  unfold KK Kb; split_ifs with H
  --> H : s < 1e-7 * v
  --> ⊢ 2 / √π / √v * Numerics.boys 0 (s / v) = 2 / √π * ∫ (t : ℝ) in 0..(√v)⁻¹, rexp (-s * t ^ 2)
  · have := intervalIntegral.integral_comp_div (a := 0) (b := 1) (fun t => exp (-s*t^2)) hv.ne'
    --> this : ∫ (x : ℝ) in 0..1, rexp (-s * (x / √v) ^ 2) = √v • ∫ (x : ℝ) in 0 / √v..1 / √v, rexp (-s * x ^ 2)
    simp only [div_pow, sq_sqrt h.le, zero_div, one_div, smul_eq_mul] at this
    --> this : ∫ (x : ℝ) in 0..1, rexp (-s * (x ^ 2 / v)) = √v * ∫ (x : ℝ) in 0..(√v)⁻¹, rexp (-s * x ^ 2)
    have e : Numerics.boys 0 (s/v) = ∫ t in (0:ℝ)..1, exp (-s*(t^2/v)) := by unfold Numerics.boys; congr 1; ext t; simp; /-> t : ℝ  ⊢ s / v * t ^ 2 = s * (t ^ 2 / v) -/ ring
    rw [e,this,← mul_assoc,div_mul_cancel₀ _ hv.ne']
  --> H : ¬s < 1e-7 * v  ⊢ Numerics.erf √(s / v) / √s = 2 / √π * ∫ (t : ℝ) in 0..(√v)⁻¹, rexp (-s * t ^ 2)
  · have p : 0 < s := by norm_num at H; /-> H : 1 / 10000000 * v ≤ s -/ linarith
    have := intervalIntegral.integral_comp_mul_left (a := 0) (b := (√v)⁻¹) (fun t => exp (-t^2)) (sqrt_pos.2 p).ne'
    --> this : ∫ (x : ℝ) in 0..(√v)⁻¹, rexp (-(√s * x) ^ 2) = (√s)⁻¹ • ∫ (x : ℝ) in √s * 0..√s * (√v)⁻¹, rexp (-x ^ 2)
    simp only [mul_pow, sq_sqrt p.le, mul_zero, smul_eq_mul] at this
    --> this : ∫ (x : ℝ) in 0..(√v)⁻¹, rexp (-(s * x ^ 2)) = (√s)⁻¹ * ∫ (x : ℝ) in 0..√s * (√v)⁻¹, rexp (-x ^ 2)
    simp only [neg_mul, this, Numerics.erf, sqrt_div p.le, div_eq_mul_inv √s]; ring
lemma Kinf {r : ℝ} (h : 0 < r) : 2/√π*∫ t in Set.Ioi 0, exp (-r^2*t^2) = 1/r := by
  rw [integral_gaussian_Ioi, sqrt_div pi_pos.le, sqrt_sq h.le]; field_simp
lemma Ktail {v r : ℝ} (hv : 0 < v) (h : 0 < r) : KK v (r^2) ≤ 1/r ∧ 1/r ≤ KK v (r^2)+2/√π*√v/r^2 := by
  have i := integrable_exp_neg_mul_sq (pow_pos h 2)
  --> i : Integrable (fun x => rexp (-r ^ 2 * x ^ 2)) volume
  have p : 0 < (√v)⁻¹ := by positivity
  rw [← Kinf h, KK_eq hv, Kb, ← intervalIntegral.integral_interval_add_Ioi (a := 0) (b := (√v)⁻¹) i.integrableOn i.integrableOn, mul_add]
  --> ⊢ 2 / √π * ∫ (t : ℝ) in 0..(√v)⁻¹, rexp (-r ^ 2 * t ^ 2) ≤ (2 / √π * ∫ (x : ℝ) in 0..(√v)⁻¹, rexp (-r ^ 2 * x ^ 2)) + 2 / √π * ∫ (x : ℝ) in Set.Ioi (√v)⁻¹, rexp (-r ^ 2 * x ^ 2) ∂volume ∧ (2 / √π * ∫ (x : ℝ) in 0..(√v)⁻¹, rexp (-r ^ 2 * x ^ 2)) + 2 / √π * ∫ (x : ℝ) in Set.Ioi (√v)⁻¹, rexp (-r ^ 2 * x ^ 2) ∂volume ≤ (2 / √π * ∫ (t : ℝ) in 0..(√v)⁻¹, rexp (-r ^ 2 * t ^ 2)) + 2 / √π * √v / r ^ 2
  refine ⟨le_add_of_nonneg_right (by positivity), ?_⟩
  --> ⊢ (2 / √π * ∫ (x : ℝ) in 0..(√v)⁻¹, rexp (-r ^ 2 * x ^ 2)) + 2 / √π * ∫ (x : ℝ) in Set.Ioi (√v)⁻¹, rexp (-r ^ 2 * x ^ 2) ∂volume ≤ (2 / √π * ∫ (t : ℝ) in 0..(√v)⁻¹, rexp (-r ^ 2 * t ^ 2)) + 2 / √π * √v / r ^ 2
  rw [mul_div_assoc]; gcongr
  --> ⊢ ∫ (x : ℝ) in Set.Ioi (√v)⁻¹, rexp (-r ^ 2 * x ^ 2) ∂volume ≤ √v / r ^ 2
  refine (setIntegral_mono_on i.integrableOn ((integrableOn_Ioi_rpow_of_lt (a := -2) (by norm_num) p).div_const (r^2)) measurableSet_Ioi fun t ht => ?_).trans ?_
  --> t : ℝ;  ht : t ∈ Set.Ioi (√v)⁻¹  ⊢ rexp (-r ^ 2 * t ^ 2) ≤ t ^ (-2) / r ^ 2
  · have : 0 < t := p.trans ht
    rw [rpow_neg this.le, rpow_two, neg_mul, exp_neg, div_eq_mul_inv, ← mul_inv]
    --> ⊢ (rexp (r ^ 2 * t ^ 2))⁻¹ ≤ (t ^ 2 * r ^ 2)⁻¹
    apply inv_anti₀ (by positivity); /-> ⊢ t ^ 2 * r ^ 2 ≤ rexp (r ^ 2 * t ^ 2) -/ linarith [add_one_le_exp (r^2*t^2)]
  --> ⊢ ∫ (x : ℝ) in Set.Ioi (√v)⁻¹, x ^ (-2) / r ^ 2 ≤ √v / r ^ 2
  · rw [integral_div, integral_Ioi_rpow_of_lt (by norm_num) p]; /-> ⊢ -(√v)⁻¹ ^ (-2 + 1) / (-2 + 1) / r ^ 2 ≤ √v / r ^ 2 -/ norm_num [rpow_neg_one]
def NN (v s : ℝ) := exp (-(v⁻¹*s))/(√π*√v)^3
lemma NNn (v s) : 0 ≤ NN v s := by unfold NN; /-> ⊢ 0 ≤ rexp (-(v⁻¹ * s)) / (√π * √v) ^ 3 -/ positivity
lemma NNc {u v : ℝ} (a : 0 < u) (b : 0 < v) (A B : Space) : IsI (fun x => NN u (‖x-A‖^2)*NN v (‖x-B‖^2)) (NN (u+v) (‖A-B‖^2)) := by
  refine ((gfI (a := u⁻¹) (b := v⁻¹) (by positivity) A B).mul (1/(√π*√u)^3/(√π*√v)^3)).c (fun x => by unfold NN gf; ring) ?_
  --> ⊢ 1 / (√π * √u) ^ 3 / (√π * √v) ^ 3 * (rexp (-(u⁻¹ * v⁻¹ / (u⁻¹ + v⁻¹) * ‖A - B‖ ^ 2)) * √(π / (u⁻¹ + v⁻¹)) ^ 3) = NN (u + v) (‖A - B‖ ^ 2)
  rw [show u⁻¹*v⁻¹/(u⁻¹+v⁻¹) = (u+v)⁻¹ by field_simp; ring, show π/(u⁻¹+v⁻¹) = π*u*v/(u+v) by field_simp; /-> ⊢ u + v = v + u -/ ring,
    sqrt_div (by positivity), sqrt_mul (by positivity), sqrt_mul pi_pos.le, NN]
  --> ⊢ 1 / (√π * √u) ^ 3 / (√π * √v) ^ 3 * (rexp (-((u + v)⁻¹ * ‖A - B‖ ^ 2)) * (√π * √u * √v / √(u + v)) ^ 3) = rexp (-((u + v)⁻¹ * ‖A - B‖ ^ 2)) / (√π * √(u + v)) ^ 3
  field_simp
lemma Kheat {v : ℝ} (h : 0 < v) (s) : IntegrableOn (fun t => π*NN (v+t) s) (Set.Ioi 0) ∧ ∫ t in Set.Ioi 0, π*NN (v+t) s = KK v s := by
  have k T : HasDerivAt (Kb · s) (exp (-s*T^2)) T := (Continuous.integral_hasStrictDerivAt (f := fun t => exp (-s*t^2)) (by fun_prop) 0 T).hasDerivAt
  have d : ∀ t ∈ Set.Ici (0:ℝ), HasDerivAt (fun t => -(2/√π)*Kb (√(v+t))⁻¹ s) (π*NN (v+t) s) t := by
    intro t (ht : 0 ≤ t)
    --> t : ℝ;  ht : 0 ≤ t
    have p : 0 < v+t := by linarith
    refine (((k _).comp t ((((hasDerivAt_id' t).const_add v).sqrt p.ne').fun_inv (by positivity))).const_mul _).congr_deriv ?_
    --> ⊢ -(2 / √π) * (rexp (-s * (√(v + t))⁻¹ ^ 2) * (-(1 / (2 * √(v + t))) / √(v + t) ^ 2)) = π * NN (v + t) s
    rw [NN, show -s*(√(v+t))⁻¹^2 = -((v+t)⁻¹*s) by rw [inv_pow, sq_sqrt p.le]; /-> ⊢ -s * (v + t)⁻¹ = -((v + t)⁻¹ * s) -/ ring]
    --> ⊢ -(2 / √π) * (rexp (-((v + t)⁻¹ * s)) * …) = π * (rexp (-((v + t)⁻¹ * s)) / (√π * √(v + t)) ^ 3)
    field_simp; /-> ⊢ √π ^ 2 = π -/ exact sq_sqrt pi_pos.le
  have l := ((k 0).continuousAt.tendsto.comp (tendsto_sqrt_atTop.comp (Filter.tendsto_atTop_add_const_left _ v Filter.tendsto_id)).inv_tendsto_atTop).const_mul (-(2/√π))
  --> l : Filter.Tendsto (fun x => -(2 / √π) * ((fun x => Kb x s) ∘ ((fun x => √x) ∘ fun x => v + id x)⁻¹) x) Filter.atTop (nhds (-(2 / √π) * Kb 0 s))
  have n : ∀ t ∈ Set.Ioi (0:ℝ), 0 ≤ π*NN (v+t) s := fun t _ => mul_nonneg pi_pos.le (NNn _ _)
  refine ⟨integrableOn_Ioi_deriv_of_nonneg' d n l, ?_⟩
  --> ⊢ ∫ (t : ℝ) in Set.Ioi 0, π * NN (v + t) s = KK v s
  rw [integral_Ioi_of_hasDerivAt_of_nonneg' d n l, KK_eq h]; /-> ⊢ -(2 / √π) * Kb 0 s - -(2 / √π) * Kb (√(v + 0))⁻¹ s = 2 / √π * Kb (√v)⁻¹ s -/ simp [Kb]
lemma Kheat0 {r : ℝ} (h : 0 < r) : ∫ t in Set.Ioi 0, π*NN t (r^2) = 1/r := by
  rw [← Kinf h, ← integral_const_mul, ← integral_comp_rpow_Ioi _ (p := -2) (by norm_num)]
  --> ⊢ ∫ (x : ℝ) in Set.Ioi 0, (|(-2)| * x ^ (-2 - 1)) • (π * NN (x ^ (-2)) (r ^ 2)) = ∫ (a : ℝ) in Set.Ioi 0, 2 / √π * rexp (-r ^ 2 * a ^ 2)
  refine setIntegral_congr_fun measurableSet_Ioi fun t (ht : 0 < t) => ?_
  --> t : ℝ;  ht : 0 < t
  --> ⊢ (|(-2)| * t ^ (-2 - 1)) • (π * NN (t ^ (-2)) (r ^ 2)) = 2 / √π * rexp (-r ^ 2 * t ^ 2)
  norm_num [NN, rpow_neg ht.le, sqrt_sq ht.le, mul_comm (t^2)]
  --> ⊢ 2 * (t ^ 3)⁻¹ * (π * (rexp (-(r ^ 2 * t ^ 2)) / (√π * t⁻¹) ^ 3)) = 2 / √π * rexp (-(r ^ 2 * t ^ 2))
  field_simp; /-> ⊢ π = √π ^ 2 -/ exact (sq_sqrt pi_pos.le).symm
lemma Kconv {u v : ℝ} (a : 0 < u) (b : 0 ≤ v) (A B : Space) (k : Space → ℝ) (hk : ∀ x ≠ B, ∫ t in Set.Ioi 0, π*NN (v+t) (‖x-B‖^2) = k x) :
    IsI (fun x => NN u (‖x-A‖^2)*k x) (KK (u+v) (‖A-B‖^2)) := by
  let F (t : ℝ) (x : Space) := NN u (‖x-A‖^2)*(π*NN (v+t) (‖x-B‖^2))
  have H : ∀ᵐ t ∂volume.restrict (Set.Ioi 0), IsI (F t) (π*NN (u+v+t) (‖A-B‖^2)) := by
    filter_upwards [ae_restrict_mem measurableSet_Ioi] with t (ht : 0 < t)
    --> t : ℝ;  ht : 0 < t
    exact ((NNc a (v := v+t) (by linarith) A B).mul π).c (fun x => by simp only [F]; ring) (by rw [add_assoc])
  have K := Kheat (v := u+v) (by linarith) (‖A-B‖^2)
  --> K : IntegrableOn (fun t => π * NN (u + v + t) (‖A - B‖ ^ 2)) (Set.Ioi 0) volume ∧ ∫ (t : ℝ) in Set.Ioi 0, π * NN (u + v + t) (‖A - B‖ ^ 2) = KK (u + v) (‖A - B‖ ^ 2)
  have n t x : 0 ≤ F t x := by simp only [F,NN]; /-> ⊢ 0 ≤ rexp (-(u⁻¹ * ‖x - A‖ ^ 2)) / (√π * √u) ^ 3 * (π * (rexp (-((v + t)⁻¹ * ‖x - B‖ ^ 2)) / (√π * √(v + t)) ^ 3)) -/ positivity
  have I : Integrable (uncurry F) ((volume.restrict (Set.Ioi 0)).prod volume) :=
    (integrable_prod_iff (Measurable.aestronglyMeasurable (by simp only [uncurry_def,F,NN]; fun_prop))).2 ⟨H.mono fun t h => h.1,
      Integrable.congr K.1 (H.mono fun t h => by simp only [uncurry, norm_of_nonneg (n _ _), h.2])⟩
  have e : (fun x => ∫ t in Set.Ioi 0, F t x) =ᵐ[volume] fun x => NN u (‖x-A‖^2)*k x := by
    filter_upwards [volume.ae_ne B] with x hx
    --> x : Space;  hx : x ≠ B  ⊢ ∫ (t : ℝ) in Set.Ioi 0, F t x = NN u (‖x - A‖ ^ 2) * k x
    rw [← hk x hx, ← integral_const_mul]
  refine ⟨I.integral_prod_right.congr e, ?_⟩
  --> ⊢ ∫ (x : Space), (fun x => NN u (‖x - A‖ ^ 2) * k x) x = KK (u + v) (‖A - B‖ ^ 2)
  rw [← integral_congr_ae e, ← integral_integral_swap I, ← K.2]; /-> ⊢ ∫ (x : ℝ) in Set.Ioi 0, ∫ (y : Space), F x y = ∫ (t : ℝ) in Set.Ioi 0, π * NN (u + v + t) (‖A - B‖ ^ 2) -/ exact integral_congr_ae (H.mono fun t h => h.2)
def Ga.q (g : Ga) := √(π/g.a)^3
lemma Ga.nn (g : Ga) (x) : g.s x = g.q*NN (1/g.a) (‖x-g.P‖^2) := by
  have := g.h
  --> this : 0 < g.a
  simp [Ga.ap, gf, NN, Ga.q, sqrt_div pi_pos.le]; /-> ⊢ rexp (-(g.a * ‖x - g.P‖ ^ 2)) = (√π / √g.a) ^ 3 * (rexp (-(g.a * ‖x - g.P‖ ^ 2)) / (√π * (√g.a)⁻¹) ^ 3) -/ field_simp
lemma Ga.c1 (g : Ga) (B : Space) : IsI (fun x => g.s x/‖x-B‖) (g.q*KK (1/g.a) (‖g.P-B‖^2)) :=
  ((Kconv (one_div_pos.2 g.h) le_rfl g.P B (fun x => 1/‖x-B‖) fun x h => by
    --> ⊢ ∫ (t : ℝ) in Set.Ioi 0, π * NN (0 + t) (‖x - B‖ ^ 2) = 1 / ‖x - B‖
    simpa only [zero_add] using Kheat0 (norm_sub_pos_iff.2 h)).mul g.q).c (fun x => by rw [g.nn]; ring) (by simp)
lemma Ga.c2 (g h : Ga) : IsI (fun x : Space × Space => g.s x.1*(h.s x.2/‖x.2-x.1‖)) (g.q*h.q*KK (1/g.a+1/h.a) (g.d h)) := by
  refine .prod (by simp only [Ga.ap, gf]; fun_prop) (fun x => by simp only [Ga.ap, gf]; positivity) (fun x => (h.c1 x).mul (g.s x)) ?_
  --> ⊢ IsI (fun x => g.s x * (h.q * KK (1 / h.a) (‖h.P - x‖ ^ 2))) (g.q * h.q * KK (1 / g.a + 1 / h.a) (g.d h))
  have p := one_div_pos.2 h.h
  --> p : 0 < 1 / h.a
  exact ((Kconv (one_div_pos.2 g.h) p.le g.P h.P _ fun x _ => (Kheat p _).2).mul (g.q*h.q)).c (fun x => by rw [g.nn, norm_sub_rev h.P]; ring) (by rw [Ga.de])
lemma Kpsd {ι} (s : Finset ι) (q v : ι → ℝ) (P : ι → Space) (h : ∀ i, 0 < v i) :
    0 ≤ ∑ i ∈ s, ∑ j ∈ s, q i*q j*KK (v i+v j) (‖P i-P j‖^2) := by
  have K i j := Kheat (add_pos (h i) (h j)) (‖P i-P j‖^2)
  --> K : ∀ (i j : ι), IntegrableOn (fun t => π * NN (v i + v j + t) (‖P i - P j‖ ^ 2)) (Set.Ioi 0) volume ∧ ∫ (t : ℝ) in Set.Ioi 0, π * NN (v i + v j + t) (‖P i - P j‖ ^ 2) = KK (v i + v j) (‖P i - P j‖ ^ 2)
  simp only [← (K _ _).2]
  --> ⊢ 0 ≤ ∑ x ∈ s, ∑ x_1 ∈ s, q x * q x_1 * ∫ (t : ℝ) in Set.Ioi 0, π * NN (v x + v x_1 + t) (‖P x - P x_1‖ ^ 2)
  rw [← sum_product']; simp only [← integral_const_mul]
  --> ⊢ 0 ≤ ∑ x ∈ s ×ˢ s, ∫ (a : ℝ) in Set.Ioi 0, q x.1 * q x.2 * (π * NN (v x.1 + v x.2 + a) (‖P x.1 - P x.2‖ ^ 2))
  rw [← integral_finsetSum _ fun (i : ι × ι) _ => Integrable.const_mul (K i.1 i.2).1 _]
  --> ⊢ 0 ≤ ∫ (a : ℝ) in Set.Ioi 0, ∑ i ∈ s ×ˢ s, q i.1 * q i.2 * (π * NN (v i.1 + v i.2 + a) (‖P i.1 - P i.2‖ ^ 2))
  refine setIntegral_nonneg measurableSet_Ioi fun t (ht : 0 < t) => ?_
  --> t : ℝ;  ht : 0 < t
  --> ⊢ 0 ≤ ∑ i ∈ s ×ˢ s, q i.1 * q i.2 * (π * NN (v i.1 + v i.2 + t) (‖P i.1 - P i.2‖ ^ 2))
  have p i : 0 < v i+t/2 := by linarith [h i]
  have := (IsI.sum s fun i => IsI.sum s fun j => (NNc (p i) (p j) (P i) (P j)).mul (q i*q j)).nn fun x => by
    --> x : Space
    --> ⊢ 0 ≤ ∑ i ∈ s, ∑ i_1 ∈ s, q i * q i_1 * (NN (v i + t / 2) (‖x - P i‖ ^ 2) * NN (v i_1 + t / 2) (‖x - P i_1‖ ^ 2))
    simp only [mul_mul_mul_comm (q _) (q _), ← sum_mul_sum]; /-> ⊢ 0 ≤ (∑ i ∈ s, q i * NN (v i + t / 2) (‖x - P i‖ ^ 2)) * ∑ i ∈ s, q i * NN (v i + t / 2) (‖x - P i‖ ^ 2) -/ exact mul_self_nonneg _
  --> this : 0 ≤ ∑ i ∈ s, ∑ i_1 ∈ s, q i * q i_1 * NN (v i + t / 2 + (v i_1 + t / 2)) (‖P i - P i_1‖ ^ 2)
  refine (mul_nonneg pi_pos.le this).trans_eq ?_
  --> ⊢ π * ∑ i ∈ s, ∑ i_1 ∈ s, q i * q i_1 * NN (v i + t / 2 + (v i_1 + t / 2)) (‖P i - P i_1‖ ^ 2) = …
  simp only [sum_product, mul_sum]; congr! 2 with i _ j _
  --> i : ι;  a✝¹ : i ∈ s;  j : ι;  a✝ : j ∈ s
  --> ⊢ π * (q i * q j * NN (v i + t / 2 + (v j + t / 2)) (‖P i - P j‖ ^ 2)) = q i * q j * (π * NN (v i + v j + t) (‖P i - P j‖ ^ 2))
  rw [show v i+t/2+(v j+t/2) = v i+v j+t by ring]; /-> ⊢ π * (q i * q j * …) = q i * q j * (π * NN (v i + v j + t) (‖P i - P j‖ ^ 2)) -/ ring

structure CM (f : ℝ → ℝ) : Prop where
  n : ∀ s, 0 ≤ s → 0 ≤ f s
  a : ∀ s t, 0 ≤ s → s ≤ t → f t ≤ f s
  c : ConvexOn ℝ (Set.Ici 0) f
lemma CM.z : CM fun _ => 0 := ⟨by simp, by simp, convexOn_const _ (convex_Ici _)⟩
lemma CM.mul {f} (h : CM f) {c : ℝ} (p : 0 ≤ c) : CM fun s => c*f s :=
  ⟨fun s a => mul_nonneg p (h.n s a), fun s t a b => mul_le_mul_of_nonneg_left (h.a s t a b) p, h.c.smul p⟩
lemma CM.add {f g} (h : CM f) (k : CM g) : CM fun s => f s+g s :=
  ⟨fun s a => add_nonneg (h.n s a) (k.n s a), fun s t a b => add_le_add (h.a s t a b) (k.a s t a b), h.c.add k.c⟩
lemma CM.e {a : ℝ} (h : 0 ≤ a) : CM fun s => exp (-(a*s)) := by
  refine ⟨fun _ _ => (exp_pos _).le, fun s t _ _ => by gcongr, convex_Ici _, fun x _ y _ u v p q r => ?_⟩
  --> x : ℝ;  x✝¹ : x ∈ Set.Ici 0;  y : ℝ;  x✝ : y ∈ Set.Ici 0;  u v : ℝ;  p : 0 ≤ u;  q : 0 ≤ v
  --> r : u + v = 1
  --> ⊢ (fun s => rexp (-(a * s))) (u • x + v • y) ≤ u • (fun s => rexp (-(a * s))) x + v • (fun s => rexp (-(a * s))) y
  refine le_of_eq_of_le ?_ (convexOn_exp.2 (Set.mem_univ (-(a*x))) (Set.mem_univ (-(a*y))) p q r)
  --> ⊢ (fun s => rexp (-(a * s))) (u • x + v • y) = rexp (u • -(a * x) + v • -(a * y))
  simp; /-> ⊢ -(a * (u * x + v * y)) = -(u * (a * x)) + -(v * (a * y)) -/ ring
lemma CM.r {a e : ℝ} (h : 0 ≤ a) (he : 0 < e) : CM fun s => 1/(e+a*s) := by
  refine ⟨fun _ _ => by positivity, fun s t _ _ => by gcongr, convex_Ici _, fun x (_ : 0 ≤ x) y (_ : 0 ≤ y) u v p q r => ?_⟩
  --> x : ℝ;  x✝¹ : 0 ≤ x;  y : ℝ;  x✝ : 0 ≤ y;  u v : ℝ;  p : 0 ≤ u;  q : 0 ≤ v;  r : u + v = 1
  --> ⊢ (fun s => 1 / (e + a * s)) (u • x + v • y) ≤ u • (fun s => 1 / (e + a * s)) x + v • (fun s => 1 / (e + a * s)) y
  have := (convexOn_zpow (𝕜 := ℝ) (-1)).2 (show 0 < e+a*x by positivity) (show 0 < e+a*y by positivity) p q r
  --> this : (fun x => x ^ (-1)) (u • (e + a * x) + v • (e + a * y)) ≤ u • (fun x => x ^ (-1)) (e + a * x) + v • (fun x => x ^ (-1)) (e + a * y)
  simp at this ⊢; refine le_of_eq_of_le ?_ this; congr 1; /-> this : (u * (e + a * x) + v * (e + a * y))⁻¹ ≤ u * (e + a * x)⁻¹ + v * (e + a * y)⁻¹  ⊢ e + a * (u * x + v * y) = u * (e + a * x) + v * (e + a * y) -/ linear_combination -e*r
lemma CM.k {v : ℝ} (h : 0 < v) : CM (KK v) := by
  rw [funext (KK_eq h)]; refine CM.mul ?_ (by positivity)
  --> ⊢ CM (Kb (√v)⁻¹)
  have p : 0 ≤ (√v)⁻¹ := by positivity
  have i {f : ℝ → ℝ} (c : Continuous f) := c.intervalIntegrable (μ := volume) 0 (√v)⁻¹
  --> i : ∀ {f : ℝ → ℝ}, Continuous f → IntervalIntegrable f volume 0 (√v)⁻¹
  refine ⟨fun _ _ => intervalIntegral.integral_nonneg p fun _ _ => (exp_pos _).le, fun s t _ _ =>
    intervalIntegral.integral_mono_on p (i (by fun_prop)) (i (by fun_prop)) fun x _ => by gcongr, convex_Ici _, fun x hx y hy u v a b r => ?_⟩
  --> h : 0 < v✝;  p : 0 ≤ (√v✝)⁻¹;  i : ∀ {f : ℝ → ℝ}, Continuous f → IntervalIntegrable f volume 0 (√v✝)⁻¹
  --> x : ℝ;  hx : x ∈ Set.Ici 0;  y : ℝ;  hy : y ∈ Set.Ici 0;  u : ℝ;  a : 0 ≤ u;  b : 0 ≤ v
  --> r : u + v = 1  ⊢ Kb (√v✝)⁻¹ (u • x + v • y) ≤ u • Kb (√v✝)⁻¹ x + v • Kb (√v✝)⁻¹ y
  simp only [Kb, smul_eq_mul, ← intervalIntegral.integral_const_mul]
  --> ⊢ ∫ (t : ℝ) in 0..(√v✝)⁻¹, rexp (-(u * x + v * y) * t ^ 2) ≤ (∫ (x_1 : ℝ) in 0..(√v✝)⁻¹, u * rexp (-x * x_1 ^ 2)) + ∫ (x : ℝ) in 0..(√v✝)⁻¹, v * rexp (-y * x ^ 2)
  rw [← intervalIntegral.integral_add (i (by fun_prop)) (i (by fun_prop))]
  --> ⊢ … ≤ ∫ (x_1 : ℝ) in 0..(√v✝)⁻¹, u * rexp (-x * x_1 ^ 2) + v * rexp (-y * x_1 ^ 2)
  refine intervalIntegral.integral_mono_on p (i (by fun_prop)) (i (by fun_prop)) fun t _ => ?_
  --> t : ℝ;  x✝ : t ∈ Set.Icc 0 (√v✝)⁻¹
  --> ⊢ rexp (-(u * x + v * y) * t ^ 2) ≤ u * rexp (-x * t ^ 2) + v * rexp (-y * t ^ 2)
  simpa only [smul_eq_mul, neg_mul, mul_comm (t^2)] using (CM.e (sq_nonneg t)).c.2 hx hy a b r
def Dec (F : ℝ → ℝ → ℝ) (f : ℝ → ℝ) := (∀ o, CM (F o)) ∧ ∀ s, F 1 s-F (-1) s = f s
lemma CM.d {f} (h : CM f) (c : ℝ) : Dec (fun o s => if 0 < o*c then o*c*f s else 0) fun s => c*f s := by
  refine ⟨fun o => ?_, fun s => ?_⟩
  --> o : ℝ  ⊢ CM ((fun o s => if 0 < o * c then o * c * f s else 0) o)
  · by_cases p : 0 < o*c <;> simp only [p, if_true, if_false]; /-> p : 0 < o * c  ⊢ CM fun s => o * c * f s -/ exacts [h.mul p.le, .z]
  --> s : ℝ  ⊢ … 1 s - (fun o s => if 0 < o * c then o * c * f s else 0) (-1) s = (fun s => c * f s) s
  · rcases lt_trichotomy c 0 with p|p|p
    --> p : c < 0
    · simp [p, p.not_gt]
    --> p : c = 0
    · simp [p]
    --> p : 0 < c
    · simp [p, p.not_gt]
lemma Dec.add {F f G g} (h : Dec F f) (k : Dec G g) : Dec (fun o s => F o s+G o s) fun s => f s+g s :=
  ⟨fun o => (h.1 o).add (k.1 o), fun s => by linarith [h.2 s, k.2 s]⟩
lemma Dec.sum (n : ℕ) {F : ℕ → ℝ → ℝ → ℝ} {f : ℕ → ℝ → ℝ} (h : ∀ i, Dec (F i) (f i)) : Dec (fun o s => ∑ i ∈ range n, F i o s) fun s => ∑ i ∈ range n, f i s := by
  induction n with
  --> ⊢ Dec (fun o s => ∑ i ∈ range 0, F i o s) fun s => ∑ i ∈ range 0, f i s
  | zero => exact ⟨fun _ => .z, by simp⟩
  --> ih : Dec (fun o s => ∑ i ∈ range n, F i o s) fun s => ∑ i ∈ range n, f i s
  --> ⊢ Dec (fun o s => ∑ i ∈ range (n + 1), F i o s) fun s => ∑ i ∈ range (n + 1), f i s
  | succ n ih => simpa only [sum_range_succ] using ih.add (h n)
lemma cv3 {f} (h : CM f) {a b c : ℝ} (p : 0 ≤ a) (q : a ≤ b) (r : b ≤ c) : (c-a)*f b ≤ (c-b)*f a+(b-a)*f c := by
  rcases q.eq_or_lt with rfl|q; /-> q : a ≤ a;  r : a ≤ c  ⊢ (c - a) * f a ≤ (c - a) * f a + (a - a) * f c -/ simp
  --> q : a < b
  rcases r.eq_or_lt with rfl|r; /-> r : b ≤ b  ⊢ (b - a) * f b ≤ (b - b) * f a + (b - a) * f b -/ simp
  --> r : b < c
  exact h.c.secant_mono_aux1 p (show 0 ≤ c by linarith) q r
def Ch1 (F : ℝ → ℝ → ℝ) (c : ℝ) (n : ℕ) (x : ℕ → ℝ) : ℕ :=
  ∑ j ∈ range n, if x j < x (j+1) ∧ x (j+1) < x (j+2) ∧ F (-1) (x (j+1)) ≤ c+F 1 (x (j+1)) ∧
    F (-1) (x j) ≤ c+F 1 (x (j+1))+(F 1 (x (j+1))-F 1 (x (j+2)))*(x (j+1)-x j)/(x (j+2)-x (j+1)) then 0 else 1
lemma Dec.go {F f} (h : Dec F f) (c : ℝ) (n : ℕ) (x : ℕ → ℝ) (H : x 0 = 0 ∧ Ch1 F c n x = 0 ∧ F (-1) (x n) ≤ c) (s) (hs : 0 ≤ s) : 0 ≤ c+f s := by
  obtain ⟨z,H,t⟩ := H
  --> z : x 0 = 0;  H : Ch1 F c n x = 0;  t : F (-1) (x n) ≤ c
  simp only [Ch1, sum_eq_zero_iff, mem_range, ite_eq_left_iff, one_ne_zero, imp_false, not_not] at H
  --> H : ∀ i < n, x i < x (i + 1) ∧ x (i + 1) < x (i + 2) ∧ F (-1) (x (i + 1)) ≤ c + F 1 (x (i + 1)) ∧ F (-1) (x i) ≤ c + F 1 (x (i + 1)) + (F 1 (x (i + 1)) - F 1 (x (i + 2))) * (x (i + 1) - x i) / (x (i + 2) - x (i + 1))
  rw [← h.2]
  --> ⊢ 0 ≤ c + (F 1 s - F (-1) s)
  have P := h.1 1; have N := h.1 (-1)
  --> P : CM (F 1);  N : CM (F (-1))
  generalize F 1 = p at *; generalize F (-1) = q at *
  --> p : ℝ → ℝ;  P : CM p;  q : ℝ → ℝ;  t : q (x n) ≤ c;  N : CM q
  --> H : ∀ i < n, x i < x (i + 1) ∧ x (i + 1) < x (i + 2) ∧ q (x (i + 1)) ≤ c + p (x (i + 1)) ∧ q (x i) ≤ c + p (x (i + 1)) + (p (x (i + 1)) - p (x (i + 2))) * (x (i + 1) - x i) / (x (i + 2) - x (i + 1))
  --> ⊢ 0 ≤ c + (p s - q s)
  have : ∀ j ≤ n, 0 ≤ x j ∧ (s < x j → 0 ≤ c+(p s-q s)) := by
    intro j; induction j with
    --> ⊢ 0 ≤ n → 0 ≤ x 0 ∧ (s < x 0 → 0 ≤ c + (p s - q s))
    | zero => intro _; /-> a✝ : 0 ≤ n -/ exact ⟨z.ge, fun _ => by linarith⟩
    | succ j ih =>
      --> j : ℕ;  ih : j ≤ n → 0 ≤ x j ∧ (s < x j → 0 ≤ c + (p s - q s))
      --> ⊢ j + 1 ≤ n → 0 ≤ x (j + 1) ∧ (s < x (j + 1) → 0 ≤ c + (p s - q s))
      intro hj; obtain ⟨o,ih⟩ := ih (by omega); obtain ⟨a,b,u,v⟩ := H j hj
      --> hj : j + 1 ≤ n;  o : 0 ≤ x j;  ih : s < x j → 0 ≤ c + (p s - q s);  a : x j < x (j + 1)
      --> b : x (j + 1) < x (j + 2);  u : q (x (j + 1)) ≤ c + p (x (j + 1))
      --> v : q (x j) ≤ c + p (x (j + 1)) + (p (x (j + 1)) - p (x (j + 2))) * (x (j + 1) - x j) / (x (j + 2) - x (j + 1))
      refine ⟨by linarith, fun r => (lt_or_ge s (x j)).elim ih fun l => ?_⟩
      --> r : s < x (j + 1);  l : x j ≤ s  ⊢ 0 ≤ c + (p s - q s)
      have A := cv3 N o l r.le; have B := cv3 P hs r.le b.le
      --> A : (x (j + 1) - x j) * q s ≤ (x (j + 1) - s) * q (x j) + (s - x j) * q (x (j + 1))
      --> B : (x (j + 2) - s) * p (x (j + 1)) ≤ (x (j + 2) - x (j + 1)) * p s + (x (j + 1) - s) * p (x (j + 2))
      rw [mul_div_right_comm] at v
      --> v : q (x j) ≤ c + p (x (j + 1)) + (p (x (j + 1)) - p (x (j + 2))) / (x (j + 2) - x (j + 1)) * (x (j + 1) - x j)
      have e := div_mul_cancel₀ (p (x (j+1))-p (x (j+2))) (sub_pos.2 b).ne'
      --> e : (p (x (j + 1)) - p (x (j + 2))) / (x (j + 2) - x (j + 1)) * (x (j + 2) - x (j + 1)) = p (x (j + 1)) - p (x (j + 2))
      generalize (p (x (j+1))-p (x (j+2)))/(x (j+2)-x (j+1)) = m at *
      --> m : ℝ;  v : q (x j) ≤ c + p (x (j + 1)) + m * (x (j + 1) - x j)
      --> e : m * (x (j + 2) - x (j + 1)) = p (x (j + 1)) - p (x (j + 2))
      have C : p (x (j+1))+m*(x (j+1)-s) ≤ p s := le_of_mul_le_mul_left (by linear_combination B+(x (j+1)-s)*e) (sub_pos.2 b)
      have : q s ≤ c+p (x (j+1))+m*(x (j+1)-s) := le_of_mul_le_mul_left (by
        --> ⊢ (x (j + 1) - x j) * q s ≤ (x (j + 1) - x j) * (c + p (x (j + 1)) + m * (x (j + 1) - s))
        linarith [mul_le_mul_of_nonneg_left u (sub_nonneg.2 l), mul_le_mul_of_nonneg_left v (sub_pos.2 r).le]) (sub_pos.2 a)
      linarith
  obtain ⟨o,k⟩ := this n le_rfl
  --> o : 0 ≤ x n;  k : s < x n → 0 ≤ c + (p s - q s)
  exact (lt_or_ge s (x n)).elim k fun l => by linarith [N.a _ _ o l, P.n s hs]

def cell (n : ℕ) (g : ℕ → Ga) (c : ℕ → ℝ) (x y z u v w : ℝ) : ℝ :=
  let H := u*u+v*v+w*w
  let X m := x-(g m).x; let Y m := y-(g m).y; let Z m := z-(g m).z
  let s m := X m*X m+Y m*Y m+Z m*Z m
  let r m := 2*(|X m| * u+|Y m| * v+|Z m| * w)
  let l m := if 0 ≤ c m then s m else max 0 (s m-r m)
  let e m := c m*exp (-((g m).a*l m))
  let b m := if 0 ≤ c m then -((g m).a*e m) else (c m*exp (-((g m).a*(s m+r m+H)))-e m)/(s m+r m+H-l m)
  (∑ m ∈ range n, (e m+b m*(s m-l m)))-2*(|∑ m ∈ range n, b m*X m| * u+|∑ m ∈ range n, b m*Y m| * v+|∑ m ∈ range n, b m*Z m| * w)+min 0 (∑ m ∈ range n, b m)*H
lemma cell_le (n g c x y z u v w) (p : Space) (hx : |p 0-x| ≤ u) (hy : |p 1-y| ≤ v) (hz : |p 2-z| ≤ w) :
    cell n g c x y z u v w ≤ ∑ m ∈ range n, c m*(g m).s p := by
  unfold cell; extract_lets H X Y Z s r l e b
  --> H : ℝ;  X Y Z s r l e b : ℕ → ℝ
  --> ⊢ ∑ m ∈ range n, (e m + b m * (s m - l m)) - 2 * (|∑ m ∈ range n, b m * X m| * u + |∑ m ∈ range n, b m * Y m| * v + |∑ m ∈ range n, b m * Z m| * w) + min 0 (∑ m ∈ range n, b m) * H ≤ ∑ m ∈ range n, c m * (g m).s p
  have ab {d u : ℝ} (h : |d| ≤ u) (t : ℝ) : -(|t| * u) ≤ t*d ∧ t*d ≤ |t| * u := abs_le.1 (by rw [abs_mul]; /-> hx : |p.ofLp 0 - x| ≤ u✝;  d u : ℝ;  h : |d| ≤ u;  t : ℝ  ⊢ |t| * |d| ≤ |t| * u -/ gcongr)
  have sq {d u : ℝ} (h : |d| ≤ u) : d^2 ≤ u*u := by nlinarith [abs_le.1 h]
  set q := (p 0-x)^2+(p 1-y)^2+(p 2-z)^2
  have q0 : 0 ≤ q := by positivity
  have q1 : q ≤ H := add_le_add (add_le_add (sq hx) (sq hy)) (sq hz)
  have k m : (e m+b m*(s m-l m))+b m*X m*(2*(p 0-x))+b m*Y m*(2*(p 1-y))+b m*Z m*(2*(p 2-z))+b m*q ≤ c m*(g m).s p := by
    rw [Ga.ap, gf]
    --> ⊢ … ≤ c m * rexp (-((g m).a * ‖p - (g m).P‖ ^ 2))
    have t0 := sq_nonneg ‖p-(g m).P‖
    --> t0 : 0 ≤ ‖p - (g m).P‖ ^ 2
    have E : ‖p-(g m).P‖^2 = s m+2*(X m*(p 0-x)+Y m*(p 1-y)+Z m*(p 2-z))+q := by rw [nsq]; simp [Ga.P,s,X,Y,Z,q]; /-> ⊢ (p.ofLp 0 - (g m).x) ^ 2 + (p.ofLp 1 - (g m).y) ^ 2 + (p.ofLp 2 - (g m).z) ^ 2 = (x - (g m).x) * (x - (g m).x) + (y - (g m).y) * (y - (g m).y) + (z - (g m).z) * (z - (g m).z) + 2 * ((x - (g m).x) * (p.ofLp 0 - x) + (y - (g m).y) * (p.ofLp 1 - y) + (z - (g m).z) * (p.ofLp 2 - z)) + ((p.ofLp 0 - x) ^ 2 + (p.ofLp 1 - y) ^ 2 + (p.ofLp 2 - z) ^ 2) -/ ring
    generalize ‖p-(g m).P‖^2 = t at *
    --> t : ℝ;  t0 : 0 ≤ t
    --> E : t = s m + 2 * (X m * (p.ofLp 0 - x) + Y m * (p.ofLp 1 - y) + Z m * (p.ofLp 2 - z)) + q
    --> ⊢ … ≤ c m * rexp (-((g m).a * t))
    suffices e m+b m*(t-l m) ≤ c m*exp (-((g m).a*t)) by linear_combination this-b m*E
    by_cases h : 0 ≤ c m
    --> h : 0 ≤ c m
    · simp only [b,e,if_pos h]
      --> ⊢ c m * rexp (-((g m).a * l m)) + -((g m).a * (c m * rexp (-((g m).a * l m)))) * (t - l m) ≤ c m * rexp (-((g m).a * t))
      rw [show -((g m).a*t) = -((g m).a*l m)+(g m).a*(l m-t) by ring, exp_add]
      --> ⊢ … ≤ c m * (rexp (-((g m).a * l m)) * rexp ((g m).a * (l m - t)))
      linarith [mul_le_mul_of_nonneg_left (add_one_le_exp ((g m).a*(l m-t))) (mul_nonneg h (exp_pos (-((g m).a*l m))).le)]
    --> h : ¬0 ≤ c m
    have A := ab hx (X m); have B := ab hy (Y m); have C := ab hz (Z m)
    --> A : -(|X m| * u) ≤ X m * (p.ofLp 0 - x) ∧ X m * (p.ofLp 0 - x) ≤ |X m| * u
    --> B : -(|Y m| * v) ≤ Y m * (p.ofLp 1 - y) ∧ Y m * (p.ofLp 1 - y) ≤ |Y m| * v
    --> C : -(|Z m| * w) ≤ Z m * (p.ofLp 2 - z) ∧ Z m * (p.ofLp 2 - z) ≤ |Z m| * w
    have l0 : 0 ≤ l m := by simp [l,h]
    have l1 : l m ≤ t := by simp only [l,if_neg h,r]; apply max_le t0; /-> ⊢ s m - 2 * (|X m| * u + |Y m| * v + |Z m| * w) ≤ t -/ linarith
    have l2 : t ≤ s m+r m+H := by simp only [r]; /-> ⊢ t ≤ s m + 2 * (|X m| * u + |Y m| * v + |Z m| * w) + H -/ linarith
    simp only [b,e,if_neg h]
    --> ⊢ c m * rexp (-((g m).a * l m)) + (c m * rexp (-((g m).a * (s m + r m + H))) - c m * rexp (-((g m).a * l m))) / (s m + r m + H - l m) * (t - l m) ≤ c m * rexp (-((g m).a * t))
    rcases l1.eq_or_lt with o|o; /-> o : l m = t -/ simp [o]
    --> o : l m < t
    have := mul_le_mul_of_nonpos_left (cv3 (CM.e (g m).h.le) l0 l1 l2) (not_le.1 h).le
    --> this : c m * ((s m + r m + H - t) * rexp (-((g m).a * l m)) + (t - l m) * rexp (-((g m).a * (s m + r m + H)))) ≤ c m * ((s m + r m + H - l m) * rexp (-((g m).a * t)))
    rw [← le_sub_iff_add_le', div_mul_eq_mul_div, div_le_iff₀ (by linarith)]; /-> ⊢ … * (t - l m) ≤ (c m * rexp (-((g m).a * t)) - c m * rexp (-((g m).a * l m))) * (s m + r m + H - l m) -/ linarith
  refine le_trans ?_ (sum_le_sum fun m _ => k m)
  --> ⊢ … ≤ ∑ i ∈ range n, (e i + b i * (s i - l i) + b i * X i * (2 * (p.ofLp 0 - x)) + b i * Y i * (2 * (p.ofLp 1 - y)) + b i * Z i * (2 * (p.ofLp 2 - z)) + b i * q)
  simp only [sum_add_distrib, ← sum_mul]
  --> ⊢ ∑ x ∈ range n, e x + ∑ x ∈ range n, b x * (s x - l x) - … + min 0 (∑ m ∈ range n, b m) * H ≤ ∑ x ∈ range n, e x + ∑ x ∈ range n, b x * (s x - l x) + (∑ m ∈ range n, b m * X m) * (2 * (p.ofLp 0 - x)) + (∑ m ∈ range n, b m * Y m) * (2 * (p.ofLp 1 - y)) + (∑ m ∈ range n, b m * Z m) * (2 * (p.ofLp 2 - z)) + (∑ m ∈ range n, b m) * q
  linarith [(ab hx (∑ m ∈ range n, b m*X m)).1, (ab hy (∑ m ∈ range n, b m*Y m)).1, (ab hz (∑ m ∈ range n, b m*Z m)).1,
    mul_le_mul_of_nonpos_left q1 (min_le_left 0 (∑ m ∈ range n, b m)), mul_le_mul_of_nonneg_right (min_le_right 0 (∑ m ∈ range n, b m)) q0]
lemma half {p x u : ℝ} (h : |p-x| ≤ u) : |p-(x-u/2)| ≤ u/2 ∨ |p-(x+u/2)| ≤ u/2 := by
  simp only [abs_le] at *; rcases le_total p x with a|a <;> [left;right] <;> constructor <;> linarith
lemma tree (n L : ℕ) (g : ℕ → Ga) (c : ℕ → ℕ → ℝ) (c0 : ℕ → ℝ) (ty ch : ℕ → ℕ) (T : ℕ → ℕ → ℝ → ℝ → ℝ → ℝ → ℝ → ℝ → ℕ)
    (hT : ∀ d i x y z u v w, T d i x y z u v w = if d=0 then 1 else
      if ty i=0 then T (d-1) (ch i) (x-u/2) y z (u/2) v w+T (d-1) (ch i+1) (x+u/2) y z (u/2) v w else
      if ty i=1 then T (d-1) (ch i) x (y-v/2) z u (v/2) w+T (d-1) (ch i+1) x (y+v/2) z u (v/2) w else
      if ty i=2 then T (d-1) (ch i) x y (z-w/2) u v (w/2)+T (d-1) (ch i+1) x y (z+w/2) u v (w/2) else
      if ty i-3 < L ∧ 0 ≤ c0 (ty i-3)+cell n g (c (ty i-3)) x y z u v w then 0 else 1)
    (H : (∀ i < 8, T 200 i (if i%2=0 then -512 else 512) (if i/2%2=0 then -512 else 512) (if i/4=0 then -512 else 512) 512 512 512 = 0) ∧
      (∀ m < n, |(g m).x| ≤ 24 ∧ |(g m).y| ≤ 24 ∧ |(g m).z| ≤ 24) ∧ 0 < L ∧ ∑ m ∈ range n, |c (L-1) m| * exp (-((g m).a*1000000)) ≤ c0 (L-1)) (p : Space) :
    ∃ l < L, 0 ≤ c0 l+∑ m ∈ range n, c l m*(g m).s p := by
  by_contra N
  --> N : ¬∃ l < L, 0 ≤ c0 l + ∑ m ∈ range n, c l m * (g m).s p  ⊢ False
  have K d : ∀ i x y z u v w, T d i x y z u v w = 0 → |p 0-x| ≤ u → |p 1-y| ≤ v → |p 2-z| ≤ w → False := by
    induction d with
    --> ⊢ ∀ (i : ℕ) (x y z u v w : ℝ), T 0 i x y z u v w = 0 → …
    | zero => intro i x y z u v w h; rw [hT] at h; /-> i : ℕ;  x y z u v w : ℝ -/ simp at h
    | succ d ih =>
      --> ih : ∀ (i : ℕ) (x y z u v w : ℝ), T d i x y z u v w = 0 → |p.ofLp 0 - x| ≤ u → |p.ofLp 1 - y| ≤ v → |p.ofLp 2 - z| ≤ w → False
      --> ⊢ ∀ (i : ℕ) (x y z u v w : ℝ), T (d + 1) i x y z u v w = 0 → …
      intro i x y z u v w h a b e
      --> i : ℕ;  x y z u v w : ℝ;  h : T (d + 1) i x y z u v w = 0;  a : |p.ofLp 0 - x| ≤ u
      --> b : |p.ofLp 1 - y| ≤ v;  e : |p.ofLp 2 - z| ≤ w
      rw [hT, if_neg (by omega), Nat.add_sub_cancel] at h
      --> h : (if ty i = 0 then T d (ch i) (x - u / 2) y z (u / 2) v w + T d (ch i + 1) (x + u / 2) y z (u / 2) v w else if ty i = 1 then T d (ch i) x (y - v / 2) z u (v / 2) w + T d (ch i + 1) x (y + v / 2) z u (v / 2) w else if ty i = 2 then T d (ch i) x y (z - w / 2) u v (w / 2) + T d (ch i + 1) x y (z + w / 2) u v (w / 2) else if ty i - 3 < L ∧ 0 ≤ c0 (ty i - 3) + cell n g (c (ty i - 3)) x y z u v w then 0 else 1) = 0
      split_ifs at h with _ _ _ k <;> try rw [Nat.add_eq_zero_iff] at h
      --> _ : ty i = 0
      --> h : T d (ch i) (x - u / 2) y z (u / 2) v w = 0 ∧ T d (ch i + 1) (x + u / 2) y z (u / 2) v w = 0
      · exact (half a).elim (ih _ _ _ _ _ _ _ h.1 · b e) (ih _ _ _ _ _ _ _ h.2 · b e)
      --> _✝ : ¬ty i = 0;  _ : ty i = 1
      --> h : T d (ch i) x (y - v / 2) z u (v / 2) w = 0 ∧ T d (ch i + 1) x (y + v / 2) z u (v / 2) w = 0
      · exact (half b).elim (ih _ _ _ _ _ _ _ h.1 a · e) (ih _ _ _ _ _ _ _ h.2 a · e)
      --> _✝¹ : ¬ty i = 0;  _✝ : ¬ty i = 1;  _ : ty i = 2
      --> h : T d (ch i) x y (z - w / 2) u v (w / 2) = 0 ∧ T d (ch i + 1) x y (z + w / 2) u v (w / 2) = 0
      · exact (half e).elim (ih _ _ _ _ _ _ _ h.1 a b) (ih _ _ _ _ _ _ _ h.2 a b)
      --> _✝¹ : ¬ty i = 0;  _✝ : ¬ty i = 1;  _ : ¬ty i = 2
      --> k : ty i - 3 < L ∧ 0 ≤ c0 (ty i - 3) + cell n g (c (ty i - 3)) x y z u v w;  h : 0 = 0
      · exact N ⟨_, k.1, by linarith [k.2, cell_le n g (c (ty i-3)) _ _ _ _ _ _ p a b e]⟩
  obtain ⟨A,B,C,E⟩ := H
  --> A : ∀ i < 8, T 200 i (if i % 2 = 0 then -512 else 512) (if i / 2 % 2 = 0 then -512 else 512) (if i / 4 = 0 then -512 else 512) 512 512 512 = 0
  --> B : ∀ m < n, |(g m).x| ≤ 24 ∧ |(g m).y| ≤ 24 ∧ |(g m).z| ≤ 24;  C : 0 < L
  --> E : ∑ m ∈ range n, |c (L - 1) m| * rexp (-((g m).a * 1000000)) ≤ c0 (L - 1)
  by_cases h : ∀ k, |p k| ≤ 1024
  --> h : ∀ (k : Fin 3), |p.ofLp k| ≤ 1024
  · have s k : ∃ i : ℕ, i < 2 ∧ |p k-if i=0 then -512 else 512| ≤ 512 := by
      rcases half (x := 0) (by simpa using h k : |p k-0| ≤ 1024) with a|a <;> [use 0;use 1] <;> norm_num at a ⊢ <;> exact a
    obtain ⟨i,_,a⟩ := s 0; obtain ⟨j,_,b⟩ := s 1; obtain ⟨k,_,e⟩ := s 2
    --> i : ℕ;  left✝² : i < 2;  a : |p.ofLp 0 - if i = 0 then -512 else 512| ≤ 512;  j : ℕ;  left✝¹ : j < 2
    --> b : |p.ofLp 1 - if j = 0 then -512 else 512| ≤ 512;  k : ℕ;  left✝ : k < 2
    --> e : |p.ofLp 2 - if k = 0 then -512 else 512| ≤ 512
    obtain ⟨m,h,rfl,rfl,rfl⟩ : ∃ m < 8, m%2=i ∧ m/2%2=j ∧ m/4=k := ⟨i+2*j+4*k, by omega⟩
    exact K _ _ _ _ _ _ _ _ (A m h) a b e
  --> h : ¬∀ (k : Fin 3), |p.ofLp k| ≤ 1024
  push Not at h; obtain ⟨k,h⟩ := h
  --> k : Fin 3;  h : 1024 < |p.ofLp k|
  refine N ⟨L-1, by omega, le_trans ?_ (add_le_add E le_rfl)⟩
  --> ⊢ 0 ≤ ∑ m ∈ range n, |c (L - 1) m| * rexp (-((g m).a * 1000000)) + ∑ m ∈ range n, c (L - 1) m * (g m).s p
  rw [← sum_add_distrib]; refine sum_nonneg fun m hm => ?_
  --> m : ℕ;  hm : m ∈ range n  ⊢ 0 ≤ |c (L - 1) m| * rexp (-((g m).a * 1000000)) + c (L - 1) m * (g m).s p
  have b : |(g m).P k| ≤ 24 := by have := B m (mem_range.1 hm); fin_cases k; /-> this : |(g m).x| ≤ 24 ∧ |(g m).y| ≤ 24 ∧ |(g m).z| ≤ 24;  h : 1024 < |p.ofLp ((fun i => i) ⟨0, ⋯⟩)|  ⊢ |(g m).P.ofLp ((fun i => i) ⟨0, ⋯⟩)| ≤ 24 -/ exacts [this.1,this.2.1,this.2.2]
  have a : |p k-(g m).P k| ≤ ‖p-(g m).P‖ := PiLp.norm_apply_le (p-(g m).P) k
  have e : 1000 ≤ ‖p-(g m).P‖ := by linarith [abs_sub_abs_le_abs_sub (p k) ((g m).P k)]
  have : gf (g m).a (g m).P p ≤ exp (-((g m).a*1000000)) := (CM.e (g m).h.le).a _ _ (by norm_num) (by nlinarith)
  rw [Ga.ap]; /-> ⊢ 0 ≤ |c (L - 1) m| * rexp (-((g m).a * 1000000)) + c (L - 1) m * gf (g m).a (g m).P p -/ linarith [mul_le_mul_of_nonneg_left this (abs_nonneg (c (L-1) m)), mul_le_mul_of_nonneg_right (neg_abs_le (c (L-1) m)) (gf_pos (g m).a (g m).P p).le]
end
section
lemma isq (f : S) (c : Space) : Integrable fun x => f x/‖x-c‖^2 := by
  have i : IntegrableOn (fun x : Space => 1/‖x‖^2) (Metric.ball 0 1) :=
    integrableOn_ball_of_norm_le_rpow (C := 1) (α := 2) (by simp) (by norm_num) (.of_forall fun x => by simp) (Measurable.aestronglyMeasurable (by fun_prop))
  refine (f.integrable.norm.add (((i.integrable_indicator measurableSet_ball).comp_sub_right c).const_mul (SchwartzMap.seminorm ℝ 0 0 f))).mono'
    (f.continuous.measurable.div (by fun_prop)).aestronglyMeasurable (.of_forall fun x => ?_)
  --> x : Space
  --> ⊢ ‖f x / ‖x - c‖ ^ 2‖ ≤ ((fun a => ‖f a‖) + fun x => (SchwartzMap.seminorm ℝ 0 0) f * (Metric.ball 0 1).indicator (fun x => 1 / ‖x‖ ^ 2) (x - c)) x
  by_cases h : ‖x-c‖ < 1 <;> simp [h, Set.indicator]
  --> h : ‖x - c‖ < 1  ⊢ |f x| / ‖x - c‖ ^ 2 ≤ |f x| + (SchwartzMap.seminorm ℝ 0 0) f * (‖x - c‖ ^ 2)⁻¹
  · apply le_add_of_nonneg_of_le (abs_nonneg _); rw [div_eq_mul_inv]; gcongr; /-> ⊢ |f x| ≤ (SchwartzMap.seminorm ℝ 0 0) f -/ exact f.norm_le_seminorm ℝ x
  --> h : ¬‖x - c‖ < 1  ⊢ |f x| / ‖x - c‖ ^ 2 ≤ |f x|
  · exact div_le_self (abs_nonneg _) (one_le_pow₀ (not_lt.1 h))
lemma hardy (f : S) (hf : HasCompactSupport f) (c : Space) : ∫ x, f x*f x/‖x-c‖^2 ≤ 4*dd f f := by
  have K (d : ℝ) (h : 0 < d) : ∫ x, f x*f x/(‖x-c‖^2+d) ≤ 4*dd f f := by
    have p (x : Space) : ‖x-c‖^2+d ≠ 0 := by positivity
    let u (k : Fin 3) : S := HasCompactSupport.toSchwartzMap (f := fun x => (x k-c k)*(‖x-c‖^2+d)⁻¹*f x) hf.mul_left
      ((ContDiff.mul (by fun_prop) ((((contDiff_id.sub contDiff_const).norm_sq ℝ).add contDiff_const).inv p)).mul (f.smooth ⊤))
    have ua k x : u k x = (x k-c k)*(‖x-c‖^2+d)⁻¹*f x := rfl
    have I := IsI.sum univ fun k => ((ipI (D k f) (D k f)).mul 4).add (((ipI (D k (u k)) f).add (ipI (u k) (D k f))).mul 2)
    --> I : IsI (fun x => ∑ i, (4 * (((D i) f) x * ((D i) f) x) + 2 * (((D i) (u i)) x * f x + (u i) x * ((D i) f) x))) (∑ i, (4 * (ip ((D i) f)) ((D i) f) + 2 * ((ip ((D i) (u i))) f + (ip (u i)) ((D i) f))))
    refine (integral_mono_of_nonneg (.of_forall fun x => div_nonneg (mul_self_nonneg _) (by positivity)) I.1 (.of_forall fun x => ?_)).trans (by rw [I.2]; /-> ⊢ ∑ i, (4 * (ip ((D i) f)) ((D i) f) + 2 * ((ip ((D i) (u i))) f + (ip (u i)) ((D i) f))) ≤ 4 * (dd f) f -/ simp [ibp _ (u _), dd_ap, mul_sum])
    --> x : Space
    --> ⊢ f x * f x / (‖x - c‖ ^ 2 + d) ≤ (fun x => ∑ i, (4 * (((D i) f) x * ((D i) f) x) + 2 * (((D i) (u i)) x * f x + (u i) x * ((D i) f) x))) x
    set q := (‖x-c‖^2+d)⁻¹
    have du k : D k (u k) x = (q-2*(x k-c k)^2*q^2)*f x+(x k-c k)*q*D k f x := by
      have : HasFDerivAt (u k) _ x := (((hco k x).sub_const (c k)).fun_mul ((hasDerivAt_inv (p x)).comp_hasFDerivAt x (((hasFDerivAt_id x).sub_const c).norm_sq.add_const d))).fun_mul (f.hasFDerivAt x)
      --> this : HasFDerivAt (⇑(u k)) (((x.ofLp k - c.ofLp k) * (Inv.inv ∘ fun x => ‖id x - c‖ ^ 2 + d) x) • fderiv ℝ (⇑f) x + f x • ((x.ofLp k - c.ofLp k) • -((‖x - c‖ ^ 2 + d) ^ 2)⁻¹ • 2 • (innerSL ℝ) (id x - c) ∘SL ContinuousLinearMap.id ℝ Space + (Inv.inv ∘ fun x => ‖id x - c‖ ^ 2 + d) x • EuclideanSpace.proj k)) x
      rw [D_ap, this.fderiv]; simp [← D_ap, EuclideanSpace.inner_single_right, q, ← inv_pow]; /-> ⊢ (x.ofLp k - c.ofLp k) * (‖x - c‖ ^ 2 + d)⁻¹ * ((D k) f) x + (-(f x * ((x.ofLp k - c.ofLp k) * ((‖x - c‖ ^ 2 + d)⁻¹ ^ 2 * (2 * (x.ofLp k - c.ofLp k))))) + f x * (‖x - c‖ ^ 2 + d)⁻¹) = ((‖x - c‖ ^ 2 + d)⁻¹ - 2 * (x.ofLp k - c.ofLp k) ^ 2 * (‖x - c‖ ^ 2 + d)⁻¹ ^ 2) * f x + (x.ofLp k - c.ofLp k) * (‖x - c‖ ^ 2 + d)⁻¹ * ((D k) f) x -/ ring
    have e : (‖x-c‖^2+d)*q=1 := mul_inv_cancel₀ (p x)
    have n : 0 ≤ ∑ k, (2*D k f x+u k x)^2+5*d*(q*f x)^2 := by positivity
    have ub k : u k x = (x k-c k)*q*f x := rfl
    change f x*f x*q ≤ _
    --> ⊢ f x * f x * q ≤ …
    simp only [du, ub, Fin.sum_univ_three, nsq, PiLp.sub_apply] at n e ⊢
    --> n : 0 ≤ (2 * ((D 0) f) x + (x.ofLp 0 - c.ofLp 0) * q * f x) ^ 2 + (2 * ((D 1) f) x + (x.ofLp 1 - c.ofLp 1) * q * f x) ^ 2 + (2 * ((D 2) f) x + (x.ofLp 2 - c.ofLp 2) * q * f x) ^ 2 + 5 * d * (q * f x) ^ 2
    --> e : ((x.ofLp 0 - c.ofLp 0) ^ 2 + (x.ofLp 1 - c.ofLp 1) ^ 2 + (x.ofLp 2 - c.ofLp 2) ^ 2 + d) * q = 1
    --> ⊢ (long)
    clear_value q
    linear_combination n+5*q*f x^2*e
  refine le_of_tendsto' (tendsto_integral_of_dominated_convergence (F := fun (n : ℕ) x => f x*f x/(‖x-c‖^2+1/(n+1))) _ (fun n => ?_) (isq (ml f f) c) (fun n => ?_) ?_) fun n => K _ (by positivity)
  --> n : ℕ  ⊢ AEStronglyMeasurable (fun x => f x * f x / (‖x - c‖ ^ 2 + 1 / (↑n + 1))) volume
  · exact ((ml f f).continuous.measurable.div (by fun_prop)).aestronglyMeasurable
  --> n : ℕ  ⊢ ∀ᵐ (a : Space), ‖f a * f a / (‖a - c‖ ^ 2 + 1 / (↑n + 1))‖ ≤ ((ml f) f) a / ‖a - c‖ ^ 2
  all_goals filter_upwards [volume.ae_ne c] with x hx; have := norm_sub_pos_iff.2 hx
  --> x : Space;  hx : x ≠ c;  this : 0 < ‖x - c‖
  --> ⊢ ‖f x * f x / (‖x - c‖ ^ 2 + 1 / (↑n + 1))‖ ≤ ((ml f) f) x / ‖x - c‖ ^ 2
  · simp only [ml_ap, ← sq]; rw [norm_of_nonneg (by positivity)]; gcongr; simp; /-> ⊢ 0 ≤ ↑n + 1 -/ positivity
  --> x : Space;  hx : x ≠ c;  this : 0 < ‖x - c‖
  --> ⊢ Filter.Tendsto (fun n => f x * f x / (‖x - c‖ ^ 2 + 1 / (↑n + 1))) Filter.atTop (nhds (f x * f x / ‖x - c‖ ^ 2))
  · exact tendsto_const_nhds.div (by simpa using tendsto_one_div_add_atTop_nhds_zero_nat.const_add (‖x-c‖^2)) (by positivity)

def Bd {X} [MeasurableSpace X] (f : X → ℝ) := Measurable f ∧ ∃ C, ∀ x, ‖f x‖ ≤ C
section
variable {X Y : Type} [MeasurableSpace X] [MeasurableSpace Y] {μ : Measure X} {ν : Measure Y} [IsProbabilityMeasure μ] [IsProbabilityMeasure ν] {f g : X → ℝ}
lemma Bd.i (h : Bd f) : Integrable f μ := h.2.elim fun C c => .of_bound h.1.aestronglyMeasurable C (.of_forall c)
lemma Bd.c (c : ℝ) : Bd fun _ : X => c := ⟨measurable_const, _, fun _ => le_rfl⟩
lemma Bd.sub (h : Bd f) (k : Bd g) : Bd fun x => f x-g x := …  -- left out, as it's much like another proof
lemma Bd.add (h : Bd f) (k : Bd g) : Bd fun x => f x+g x := …  -- left out, as it's much like another proof
lemma Bd.mul (h : Bd f) (k : Bd g) : Bd fun x => f x*g x := ⟨h.1.mul k.1, h.2.elim fun _ a => k.2.elim fun _ b => ⟨_, fun x => norm_mul_le_of_le (a x) (b x)⟩⟩
lemma Bd.s (h : Bd f) : Bd fun x => f x^2 := by simpa only [sq] using h.mul h
lemma Bd.o (h : Bd f) (e : Y → X) (m : Measurable e := by fun_prop) : Bd fun y => f (e y) := ⟨h.1.comp m, h.2.imp fun _ a _ => a _⟩
lemma Bd.v (h : Bd f) (c) : ∫ x, (f x-c)^2 ∂μ = ∫ x, f x^2 ∂μ-(∫ x, f x ∂μ)^2+(∫ x, f x ∂μ-c)^2 := by
  simp only [sub_sq]; have := ((Bd.c 2).mul h).mul (.c c)
  --> this : Bd fun x => 2 * f x * c
  --> ⊢ ∫ (x : X), f x ^ 2 - 2 * f x * c + c ^ 2 ∂μ = … + ((∫ (x : X), f x ∂μ) ^ 2 - (2 * ∫ (x : X), f x ∂μ) * c + c ^ 2)
  rw [integral_add (h.s.sub this).i (Bd.c _).i, integral_sub h.s.i this.i, integral_mul_const, integral_const_mul]; simp; /-> ⊢ ∫ (a : X), f a ^ 2 ∂μ - (2 * ∫ (a : X), f a ∂μ) * c + c ^ 2 = ∫ (a : X), f a ^ 2 ∂μ - (∫ (a : X), f a ∂μ) ^ 2 + ((∫ (a : X), f a ∂μ) ^ 2 - (2 * ∫ (a : X), f a ∂μ) * c + c ^ 2) -/ ring
lemma Bd.le (h : Bd f) (c) : ∫ x, f x^2 ∂μ-(∫ x, f x ∂μ)^2 ≤ ∫ x, (f x-c)^2 ∂μ := by rw [h.v]; simp [sq_nonneg]
lemma pstep {F G H : X × Y → ℝ} (f : Bd F) (g : Bd G) (h : Bd H) (o : X)
    (a : ∀ x, ∫ y, F (x,y)^2 ∂ν-(∫ y, F (x,y) ∂ν)^2 ≤ ∫ y, G (x,y) ∂ν)
    (b : ∀ y, ∫ x, (F (x,y)-F (o,y))^2 ∂μ ≤ ∫ x, H (x,y) ∂μ) :
    ∫ p, F p^2 ∂μ.prod ν-(∫ p, F p ∂μ.prod ν)^2 ≤ ∫ p, G p+H p ∂μ.prod ν := by
  have k := f.sub (f.o fun p : X × Y => (o,p.2))
  --> k : Bd fun x => F x - F (o, x.2)
  refine (f.le (∫ y, F (o,y) ∂ν)).trans (le_trans (b := ∫ p, G p+(F p-F (o,p.2))^2 ∂μ.prod ν) ?_ ?_)
  --> ⊢ ∫ (x : X × Y), (F x - ∫ (y : Y), F (o, y) ∂ν) ^ 2 ∂μ.prod ν ≤ ∫ (p : X × Y), G p + (F p - F (o, p.2)) ^ 2 ∂μ.prod ν
  · rw [integral_prod _ (f.sub (.c _)).s.i, integral_prod _ (g.add k.s).i]
    --> ⊢ ∫ (x : X), ∫ (y : Y), (F (x, y) - ∫ (y : Y), F (o, y) ∂ν) ^ 2 ∂ν ∂μ ≤ ∫ (x : X), ∫ (y : Y), G (x, y) + (F (x, y) - F (o, (x, y).2)) ^ 2 ∂ν ∂μ
    refine integral_mono (f.sub (.c _)).s.i.integral_prod_left (g.add k.s).i.integral_prod_left fun x => ?_
    --> x : X
    --> ⊢ ∫ (y : Y), (F (x, y) - ∫ (y : Y), F (o, y) ∂ν) ^ 2 ∂ν ≤ ∫ (y : Y), G (x, y) + (F (x, y) - F (o, (x, y).2)) ^ 2 ∂ν
    have l := k.o fun y : Y => (x,y)
    --> l : Bd fun y => F (x, y) - F (o, (x, y).2)
    have e := l.v (μ := ν) (∫ y, F (x,y)-F (o,y) ∂ν) ▸ integral_nonneg fun _ => sq_nonneg _
    --> e : 0 ≤ ∫ (x_1 : Y), (F (x, x_1) - F (o, (x, x_1).2)) ^ 2 ∂ν - (∫ (x_1 : Y), F (x, x_1) - F (o, (x, x_1).2) ∂ν) ^ 2 + (∫ (x_1 : Y), F (x, x_1) - F (o, (x, x_1).2) ∂ν - ∫ (y : Y), F (x, y) - F (o, y) ∂ν) ^ 2
    dsimp only at *
    --> l : Bd fun y => F (x, y) - F (o, y)
    --> e : 0 ≤ ∫ (x_1 : Y), (F (x, x_1) - F (o, x_1)) ^ 2 ∂ν - (∫ (x_1 : Y), F (x, x_1) - F (o, x_1) ∂ν) ^ 2 + (∫ (x_1 : Y), F (x, x_1) - F (o, x_1) ∂ν - ∫ (y : Y), F (x, y) - F (o, y) ∂ν) ^ 2
    --> ⊢ ∫ (y : Y), (F (x, y) - ∫ (y : Y), F (o, y) ∂ν) ^ 2 ∂ν ≤ ∫ (y : Y), G (x, y) + (F (x, y) - F (o, y)) ^ 2 ∂ν
    rw [(f.o fun y => (x,y)).v, integral_add (g.o fun y => (x,y)).i l.s.i, ← integral_sub (f.o fun y => (x,y)).i (f.o fun y => (o,y)).i]
    --> ⊢ ∫ (x_1 : Y), F (x, x_1) ^ 2 ∂ν - (∫ (x_1 : Y), F (x, x_1) ∂ν) ^ 2 + (∫ (a : Y), F (x, a) - F (o, a) ∂ν) ^ 2 ≤ ∫ (a : Y), G (x, a) ∂ν + ∫ (a : Y), (F (x, a) - F (o, a)) ^ 2 ∂ν
    linarith [a x]
  --> ⊢ ∫ (p : X × Y), G p + (F p - F (o, p.2)) ^ 2 ∂μ.prod ν ≤ ∫ (p : X × Y), G p + H p ∂μ.prod ν
  · rw [integral_add g.i h.i, integral_add g.i k.s.i, integral_prod_symm _ h.i, integral_prod_symm _ k.s.i]
    --> ⊢ ∫ (a : X × Y), G a ∂μ.prod ν + ∫ (y : Y), ∫ (x : X), (F (x, y) - F (o, (x, y).2)) ^ 2 ∂μ ∂ν ≤ ∫ (a : X × Y), G a ∂μ.prod ν + ∫ (y : Y), ∫ (x : X), H (x, y) ∂μ ∂ν
    exact add_le_add le_rfl (integral_mono k.s.i.integral_prod_right h.i.integral_prod_right b)
end
def gm (a p : ℝ) : Measure ℝ := volume.tilted fun x => -a*(x-p)^2
lemma gm_i (a p) (f : ℝ → ℝ) : ∫ x, f x ∂gm a p = (√(π/a))⁻¹*∫ x, exp (-a*(x-p)^2)*f x := by
  rw [gm, integral_tilted, g1, ← integral_const_mul]; congr 1; ext x; simp only [smul_eq_mul]; /-> x : ℝ  ⊢ rexp (-a * (x - p) ^ 2) / √(π / a) * f x = (√(π / a))⁻¹ * (rexp (-a * (x - p) ^ 2) * f x) -/ ring
lemma p1 {a : ℝ} (h : 0 < a) (p) {f d : ℝ → ℝ} (hd : ∀ x, HasDerivAt f (d x) x) (c : Continuous d) (b : Bd d) :
    ∫ x, (f x-f p)^2 ∂gm a p ≤ ∫ x, (2*a)⁻¹*d x^2 ∂gm a p := by
  obtain ⟨C,b⟩ := b.s.2
  --> C : ℝ;  b : ∀ (x : ℝ), ‖(fun x => d x ^ 2) x‖ ≤ C
  let A x := ∫ t in p..x, d t^2
  have dA x : HasDerivAt A (d x^2) x := ((c.pow 2).integral_hasStrictDerivAt p x).hasDerivAt
  have cA : Continuous A := continuous_iff_continuousAt.2 fun x => (dA x).continuousAt
  have bA x : ‖A x‖ ≤ C*|x-p| := intervalIntegral.norm_integral_le_of_norm_le_const fun t _ => b t
  have I (n : ℕ) : Integrable fun x => exp (-a*(x-p)^2)*((x-p)^n*A x) := by
    refine (((mi h (n+1)).comp_sub_right p).norm.const_mul C).mono' (by fun_prop) (.of_forall fun x => ?_)
    --> x : ℝ
    --> ⊢ ‖rexp (-a * (x - p) ^ 2) * ((x - p) ^ n * A x)‖ ≤ C * ‖(x - p) ^ (n + 1) * rexp (-a * (x - p) ^ 2)‖
    simp only [norm_mul, norm_pow]; grw [bA x]; simp only [norm_eq_abs]; apply le_of_eq; /-> ⊢ |rexp (-a * (x - p) ^ 2)| * (|x - p| ^ n * (C * |x - p|)) = C * (|x - p| ^ (n + 1) * |rexp (-a * (x - p) ^ 2)|) -/ ring
  have J := ((integrable_exp_neg_mul_sq h).comp_sub_right p).mul_bdd (g := fun x => d x^2) (by fun_prop) (.of_forall b)
  --> J : Integrable (fun x => rexp (-a * (x - p) ^ 2) * d x ^ 2) volume
  have K := (isI J).sub ((isI (I 1)).mul (2*a))
  --> K : IsI (fun x => rexp (-a * (x - p) ^ 2) * d x ^ 2 - 2 * a * (rexp (-a * (x - p) ^ 2) * ((x - p) ^ 1 * A x))) ((∫ (x : ℝ), rexp (-a * (x - p) ^ 2) * d x ^ 2) - 2 * a * ∫ (x : ℝ), rexp (-a * (x - p) ^ 2) * ((x - p) ^ 1 * A x))
  have z := integral_eq_zero_of_hasDerivAt_of_integrable (fun x => (((((hasDerivAt_id' x).sub_const p).fun_pow 2).const_mul (-a)).exp.fun_mul (dA x)).congr_deriv (by simp; ring)) K.1 (by simpa using I 0)
  --> z : ∫ (x : ℝ), rexp (-a * (x - p) ^ 2) * d x ^ 2 - 2 * a * (rexp (-a * (x - p) ^ 2) * ((x - p) ^ 1 * A x)) = 0
  rw [K.2, sub_eq_zero] at z
  --> z : ∫ (x : ℝ), rexp (-a * (x - p) ^ 2) * d x ^ 2 = 2 * a * ∫ (x : ℝ), rexp (-a * (x - p) ^ 2) * ((x - p) ^ 1 * A x)
  rw [integral_const_mul, gm_i, gm_i, mul_left_comm, z, inv_mul_cancel_left₀ (by positivity)]
  --> ⊢ (√(π / a))⁻¹ * ∫ (x : ℝ), rexp (-a * (x - p) ^ 2) * (f x - f p) ^ 2 ≤ (√(π / a))⁻¹ * ∫ (x : ℝ), rexp (-a * (x - p) ^ 2) * ((x - p) ^ 1 * A x)
  refine mul_le_mul_of_nonneg_left (integral_mono_of_nonneg (.of_forall fun x => by positivity) (I 1) (.of_forall fun x => ?_)) (by positivity)
  --> x : ℝ  ⊢ (fun x => …) x ≤ (fun x => …) x
  refine mul_le_mul_of_nonneg_left ?_ (exp_pos _).le
  --> ⊢ (f x - f p) ^ 2 ≤ (x - p) ^ 1 * A x
  obtain rfl|n := eq_or_ne x p; simp
  --> n : x ≠ p
  obtain ⟨k,hk⟩ : ∃ k, f x-f p = k*(x-p) := ⟨_, (div_mul_cancel₀ _ (sub_ne_zero.2 n)).symm⟩
  have m := monotone_of_hasDerivAt_nonneg (fun t => ((dA t).fun_sub ((hd t).const_mul (2*k))).fun_add ((hasDerivAt_id' t).const_mul (k^2))) fun t => by dsimp; /-> t : ℝ  ⊢ 0 ≤ d t ^ 2 - 2 * k * d t + k ^ 2 * 1 -/ linarith [sq_nonneg (d t-k)]
  --> m : Monotone fun i => A i - 2 * k * f i + k ^ 2 * i
  have : 0 ≤ (x-p)*((A x-2*k*f x+k^2*x)-(A p-2*k*f p+k^2*p)) := by
    rcases le_total x p with o|o
    --> o : x ≤ p
    exacts [mul_nonneg_of_nonpos_of_nonpos (sub_nonpos.2 o) (sub_nonpos.2 (m o)), mul_nonneg (sub_nonneg.2 o) (sub_nonneg.2 (m o))]
  rw [show A p=0 by simp [A]] at this; rw [hk]; /-> this : 0 ≤ (x - p) * (A x - 2 * k * f x + k ^ 2 * x - (0 - 2 * k * f p + k ^ 2 * p))  ⊢ (k * (x - p)) ^ 2 ≤ (x - p) ^ 1 * A x -/ linear_combination this-2*k*(x-p)*hk
lemma it3 {H : Space → ℝ} (h : Integrable H) : ∫ x, H x = ∫ x, ∫ y, ∫ z, H !₂[x,y,z] := …  -- left out, as it's proved elsewhere
lemma poin (g : Ga) (f : S) : ip (ml g.s f) f ≤ ip g.s f^2/g.q+(2*g.a)⁻¹*∑ k, ip (ml g.s (D k f)) (D k f) := by
  have P p : IsProbabilityMeasure (gm g.a p) := isProbabilityMeasure_tilted ((integrable_exp_neg_mul_sq g.h).comp_sub_right p)
  have b (f : S) : Bd f := ⟨f.continuous.measurable, _, f.norm_le_seminorm ℝ⟩
  let e (p : ℝ × ℝ × ℝ) : Space := !₂[p.1,p.2.1,p.2.2]
  have ce : Continuous e := by simp only [e]; /-> ⊢ Continuous fun p => !₂[p.1, p.2.1, p.2.2] -/ fun_prop
  have B f := (b f).o e
  --> B : ∀ (f : S), Bd fun y => f (e y)
  have G k := (Bd.c (2*g.a)⁻¹).mul (B (D k f)).s
  --> G : ∀ (k : Fin 3), Bd fun x => (2 * g.a)⁻¹ * ((D k) f) (e x) ^ 2
  have L (k) (p) (l : ℝ → Space) (h : ∀ t, l t = l 0+t • EuclideanSpace.single k 1) :
      ∫ t, (f (l t)-f (l p))^2 ∂gm g.a p ≤ ∫ t, (2*g.a)⁻¹*D k f (l t)^2 ∂gm g.a p := by
    have d t : HasDerivAt l (EuclideanSpace.single k 1) t := by rw [funext h]; /-> ⊢ HasDerivAt (fun x => l 0 + x • EuclideanSpace.single k 1) (EuclideanSpace.single k 1) t -/ simpa using (hasDerivAt_id' t).smul_const (EuclideanSpace.single k (1:ℝ))
    have c : Continuous l := continuous_iff_continuousAt.2 fun x => (d x).continuousAt
    exact p1 g.h p (f := fun t => f (l t)) (fun t => (f.hasFDerivAt _).comp_hasDerivAt t (d t)) ((D k f).continuous.comp c) ((b _).o l)
  have K := pstep (μ := gm g.a g.x) (ν := (gm g.a g.y).prod (gm g.a g.z)) (B f) ((G 2).add (G 1)) (G 0) g.x
    (fun x => pstep ((B f).o fun p => (x,p)) ((G 2).o fun p => (x,p)) ((G 1).o fun p => (x,p)) g.y
      (fun y => (((B f).o fun z => (x,y,z)).le _).trans (L 2 g.z (fun z => e (x,y,z)) fun t => by ext i; /-> x y t : ℝ;  i : Fin 3  ⊢ (e (x, y, t)).ofLp i = (e (x, y, 0) + t • EuclideanSpace.single 2 1).ofLp i -/ fin_cases i <;> simp [e]))
      fun z => L 1 _ (fun y => e (x,y,z)) fun t => by ext i; /-> x z t : ℝ;  i : Fin 3  ⊢ (e (x, t, z)).ofLp i = (e (x, 0, z) + t • EuclideanSpace.single 1 1).ofLp i -/ fin_cases i <;> simp [e])
    fun p => L 0 _ (fun x => e (x,p)) fun t => by ext i; /-> p : ℝ × ℝ;  t : ℝ;  i : Fin 3  ⊢ (e (t, p)).ofLp i = (e (0, p) + t • EuclideanSpace.single 0 1).ofLp i -/ fin_cases i <;> simp [e]
  --> K : ∫ (p : ℝ × ℝ × ℝ), f (e p) ^ 2 ∂(gm g.a g.x).prod ((gm g.a g.y).prod (gm g.a g.z)) - (∫ (p : ℝ × ℝ × ℝ), f (e p) ∂(gm g.a g.x).prod ((gm g.a g.y).prod (gm g.a g.z))) ^ 2 ≤ ∫ (p : ℝ × ℝ × ℝ), (2 * g.a)⁻¹ * ((D 2) f) (e p) ^ 2 + (2 * g.a)⁻¹ * ((D 1) f) (e p) ^ 2 + (2 * g.a)⁻¹ * ((D 0) f) (e p) ^ 2 ∂(gm g.a g.x).prod ((gm g.a g.y).prod (gm g.a g.z))
  have T (f : S) : ∫ p, f (e p) ∂(gm g.a g.x).prod ((gm g.a g.y).prod (gm g.a g.z)) = ip g.s f/g.q := by
    have := fun x => integral_prod (μ := gm g.a g.y) (ν := gm g.a g.z) _ ((B f).o fun p => (x,p)).i
    --> this : ∀ (x : ℝ), ∫ (z : ℝ × ℝ), f (e (x, z)) ∂(gm g.a g.y).prod (gm g.a g.z) = ∫ (x_1 : ℝ), ∫ (y : ℝ), f (e (x, x_1, y)) ∂gm g.a g.z ∂gm g.a g.y
    rw [integral_prod _ (B f).i, ip_ap, it3 (i2 _ _), div_eq_inv_mul]
    --> ⊢ ∫ (x : ℝ), ∫ (y : ℝ × ℝ), f (e (x, y)) ∂(gm g.a g.y).prod (gm g.a g.z) ∂gm g.a g.x = g.q⁻¹ * ∫ (x : ℝ) (y : ℝ) (z : ℝ), g.s !₂[x, y, z] * f !₂[x, y, z]
    simp only [this, gm_i, ← integral_const_mul]
    --> ⊢ ∫ (a : ℝ) (a_1 : ℝ) (a_2 : ℝ), (√(π / g.a))⁻¹ * (rexp (-g.a * (a - g.x) ^ 2) * ((√(π / g.a))⁻¹ * (rexp (-g.a * (a_1 - g.y) ^ 2) * ((√(π / g.a))⁻¹ * (rexp (-g.a * (a_2 - g.z) ^ 2) * f (e (a, a_1, a_2))))))) = ∫ (a : ℝ) (a_1 : ℝ) (a_2 : ℝ), g.q⁻¹ * (g.s !₂[a, a_1, a_2] * f !₂[a, a_1, a_2])
    congr! 6; rw [Ga.ap, gf3, Ga.q]; generalize √(π/g.a) = r; simp [Ga.P,e]; /-> x✝² x✝¹ x✝ r : ℝ  ⊢ r⁻¹ * (rexp (-(g.a * (x✝² - g.x) ^ 2)) * (r⁻¹ * (rexp (-(g.a * (x✝¹ - g.y) ^ 2)) * (r⁻¹ * (rexp (-(g.a * (x✝ - g.z) ^ 2)) * f !₂[x✝², x✝¹, x✝]))))) = (r ^ 3)⁻¹ * (rexp (-(g.a * (x✝² - g.x) ^ 2)) * rexp (-(g.a * (x✝¹ - g.y) ^ 2)) * rexp (-(g.a * (x✝ - g.z) ^ 2)) * f !₂[x✝², x✝¹, x✝]) -/ ring
  rw [integral_add ((G 2).add (G 1)).i (G 0).i, integral_add (G 2).i (G 1).i] at K
  --> K : … ≤ ∫ (a : ℝ × ℝ × ℝ), (2 * g.a)⁻¹ * ((D 2) f) (e a) ^ 2 ∂… + ∫ (a : ℝ × ℝ × ℝ), (2 * g.a)⁻¹ * ((D 1) f) (e a) ^ 2 ∂(gm g.a g.x).prod ((gm g.a g.y).prod (gm g.a g.z)) + ∫ (a : ℝ × ℝ × ℝ), (2 * g.a)⁻¹ * ((D 0) f) (e a) ^ 2 ∂(gm g.a g.x).prod ((gm g.a g.y).prod (gm g.a g.z))
  simp only [integral_const_mul, sq, ← ml_ap, T] at K
  --> K : (ip g.s) ((ml f) f) / g.q - (ip g.s) f / g.q * ((ip g.s) f / g.q) ≤ (2 * g.a)⁻¹ * ((ip g.s) ((ml ((D 2) f)) ((D 2) f)) / g.q) + (2 * g.a)⁻¹ * ((ip g.s) ((ml ((D 1) f)) ((D 1) f)) / g.q) + (2 * g.a)⁻¹ * ((ip g.s) ((ml ((D 0) f)) ((D 0) f)) / g.q)
  have as f : ip (ml g.s f) f = ip g.s (ml f f) := by simp [ip_ap, mul_assoc]
  have q : 0 < g.q := by have := g.h; unfold Ga.q; /-> this : 0 < g.a  ⊢ 0 < √(π / g.a) ^ 3 -/ positivity
  simp only [as, Fin.sum_univ_three]; rw [← div_le_div_iff_of_pos_right q]; /-> ⊢ (ip g.s) ((ml f) f) / g.q ≤ ((ip g.s) f ^ 2 / g.q + (2 * g.a)⁻¹ * ((ip g.s) ((ml ((D 0) f)) ((D 0) f)) + (ip g.s) ((ml ((D 1) f)) ((D 1) f)) + (ip g.s) ((ml ((D 2) f)) ((D 2) f)))) / g.q -/ linear_combination K
lemma apri (n) (g : ℕ → Ga) (w : ℕ → ℝ) (hw : ∀ m, 0 ≤ w m) (V : S) (r a : ℝ)
    (h1 : ∀ x, r ≤ V x+∑ m ∈ range n, w m*(g m).s x) (h2 : ∀ x, ∑ m ∈ range n, w m/(2*(g m).a)*(g m).s x ≤ a) (f : S) :
    r*ip f f ≤ ip (ml V f) f+a*dd f f+∑ m ∈ range n, w m/(g m).q*ip (g m).s f^2 := by
  have A := ((ipI f f).mul r).le ((ipI (ml V f) f).add (IsI.sum (range n) fun m => (ipI (ml (g m).s f) f).mul (w m))) fun x => by
    --> x : Space  ⊢ r * (f x * f x) ≤ ((ml V) f) x * f x + ∑ i ∈ range n, w i * (((ml (g i).s) f) x * f x)
    simpa only [ml_ap, add_mul, sum_mul, mul_assoc] using mul_le_mul_of_nonneg_right (h1 x) (mul_self_nonneg (f x))
  --> A : r * (ip f) f ≤ (ip ((ml V) f)) f + ∑ i ∈ range n, w i * (ip ((ml (g i).s) f)) f
  have B f := (IsI.sum (range n) fun m => (ipI (ml (g m).s f) f).mul (w m/(2*(g m).a))).le ((ipI f f).mul a) fun x => by
    --> A : r * (ip f✝) f✝ ≤ (ip ((ml V) f✝)) f✝ + ∑ i ∈ range n, w i * (ip ((ml (g i).s) f✝)) f✝;  x : Space
    --> ⊢ ∑ i ∈ range n, w i / (2 * (g i).a) * (((ml (g i).s) f) x * f x) ≤ a * (f x * f x)
    simpa only [ml_ap, sum_mul, mul_assoc] using mul_le_mul_of_nonneg_right (h2 x) (mul_self_nonneg (f x))
  --> B : ∀ (f : S), ∑ i ∈ range n, w i / (2 * (g i).a) * (ip ((ml (g i).s) f)) f ≤ a * (ip f) f
  refine A.trans ?_
  --> ⊢ (ip ((ml V) f)) f + ∑ i ∈ range n, w i * (ip ((ml (g i).s) f)) f ≤ …
  rw [add_assoc, dd_ap, mul_sum]; grw [← sum_le_sum fun k _ => B (D k f)]
  --> ⊢ … ≤ (ip ((ml V) f)) f + (∑ i, ∑ i_1 ∈ range n, w i_1 / (2 * (g i_1).a) * (ip ((ml (g i_1).s) ((D i) f))) ((D i) f) + …)
  rw [sum_comm, ← sum_add_distrib]; refine add_le_add le_rfl (sum_le_sum fun m _ => ?_)
  --> m : ℕ;  x✝ : m ∈ range n
  --> ⊢ w m * (ip ((ml (g m).s) f)) f ≤ ∑ x, w m / (2 * (g m).a) * (ip ((ml (g m).s) ((D x) f))) ((D x) f) + w m / (g m).q * (ip (g m).s) f ^ 2
  rw [← mul_sum]; /-> ⊢ w m * (ip ((ml (g m).s) f)) f ≤ w m / (2 * (g m).a) * ∑ i, (ip ((ml (g m).s) ((D i) f))) ((D i) f) + w m / (g m).q * (ip (g m).s) f ^ 2 -/ linear_combination mul_le_mul_of_nonneg_left (poin (g m) f) (hw m)

section
open scoped FourierTransform
def cx : S →L[ℝ] SchwartzMap Space ℂ := SchwartzMap.postcompCLM Complex.ofRealCLM
lemma cx_ap (f x) : cx f x = f x := rfl
def fh : S →L[ℝ] SchwartzMap Space ℂ := FourierTransform.fourierCLM ℝ (SchwartzMap Space ℂ) ∘L cx
lemma fh_ap (f) : fh f = 𝓕 (cx f) := rfl
def fp : S →ₗ[ℝ] S →ₗ[ℝ] S :=
  let r := (SchwartzMap.postcompCLM Complex.reCLM ∘L fh).toLinearMap
  let i := (SchwartzMap.postcompCLM Complex.imCLM ∘L fh).toLinearMap
  ml.compl₁₂ r r+ml.compl₁₂ i i
lemma fp_ap (f g x) : fp f g x = (fh f x).re*(fh g x).re+(fh f x).im*(fh g x).im := rfl
lemma fpI (f g) : IsI (fp f g) (ip f g) := by
  have k f : IsI (fp f f) (ip f f) := ⟨(fp f f).integrable, by
    --> ⊢ ∫ (x : Space), ((fp f) f) x = (ip f) f
    simpa [Complex.sq_norm, Complex.normSq_apply, cx_ap, fp_ap, fh_ap, ip_ap, -Complex.norm_real] using SchwartzMap.integral_norm_sq_fourier (cx f)⟩
  exact ((((k (f+g)).sub (k f)).sub (k g)).mul (1/2)).c (fun x => by simp [fp_ap]; ring) (by simp [ip_c g f]; /-> ⊢ 2⁻¹ * ((ip f) f + (ip f) g + ((ip f) g + (ip g) g) - (ip f) f - (ip g) g) = (ip f) g -/ ring)
lemma fD (k f x) : fp (D k f) (D k f) x = 4*π^2*x k^2*fp f f x := by
  have e : cx (D k f) = LineDeriv.lineDerivOp (EuclideanSpace.single k 1 : Space) (cx f) := by
    ext x; have : HasFDerivAt (cx f) _ x := Complex.ofRealCLM.hasFDerivAt.comp x (f.hasFDerivAt x)
    --> this : HasFDerivAt (⇑(cx f)) (Complex.ofRealCLM ∘SL fderiv ℝ (⇑f) x) x
    --> ⊢ (cx ((D k) f)) x = (LineDeriv.lineDerivOp (EuclideanSpace.single k 1) (cx f)) x
    rw [SchwartzMap.lineDerivOp_apply_eq_fderiv, this.fderiv]; /-> ⊢ (cx ((D k) f)) x = (Complex.ofRealCLM ∘SL fderiv ℝ (⇑f) x) (EuclideanSpace.single k 1) -/ rfl
  have t : (inner ℝ · (EuclideanSpace.single k 1 : Space)).HasTemperateGrowth := by fun_prop
  have : fh (D k f) x = (2*π*Complex.I)*(x k*fh f x) := by
    rw [fh_ap, e, SchwartzMap.fourier_lineDerivOp_eq, smul_apply, SchwartzMap.smulLeftCLM_apply_apply t]; /-> ⊢ (2 * ↑π * Complex.I) • inner ℝ x (EuclideanSpace.single k 1) • (𝓕 (cx f)) x = … -/ simp [EuclideanSpace.inner_single_right, fh_ap]
  simp [fp_ap, this]; /-> ⊢ 2 * π * (x.ofLp k * ((fh f) x).im) * (2 * π * (x.ofLp k * ((fh f) x).im)) + 2 * π * (x.ofLp k * ((fh f) x).re) * (2 * π * (x.ofLp k * ((fh f) x).re)) = 4 * π ^ 2 * x.ofLp k ^ 2 * (((fh f) x).re * ((fh f) x).re + ((fh f) x).im * ((fh f) x).im) -/ ring
lemma Ga.f (g : Ga) (x) : fh g.s x = ((g.q*exp (-π^2*‖x‖^2/g.a) : ℝ) : ℂ)*(𝐞 (inner ℝ (-g.P) x) : ℂ) := by
  have e : ⇑(cx g.s) = (fun v : Space => Complex.exp (-(g.a:ℂ)*‖v‖^2)) ∘ fun v => v+ -g.P := by ext v; /-> v : Space  ⊢ (cx g.s) v = ((fun v => Complex.exp (-↑g.a * ↑‖v‖ ^ 2)) ∘ fun v => v + -g.P) v -/ simp [cx_ap, Ga.ap, gf, sub_eq_add_neg]
  have p := (div_pos pi_pos g.h).le
  --> p : 0 ≤ π / g.a
  have q : g.q = (π/g.a)^(3/2:ℝ) := by rw [Ga.q, sqrt_eq_rpow, ← rpow_natCast, ← rpow_mul p]; /-> ⊢ (π / g.a) ^ (1 / 2 * ↑3) = (π / g.a) ^ (3 / 2) -/ norm_num
  rw [fh_ap, SchwartzMap.fourier_coe, e]
  --> ⊢ 𝓕 ((fun v => Complex.exp (-↑g.a * ↑‖v‖ ^ 2)) ∘ fun v => v + -g.P) x = …
  refine (congrFun (VectorFourier.fourierIntegral_comp_add_right 𝐞 volume (innerₗ Space) _ _) x).trans ?_
  --> ⊢ 𝐞 (((innerₗ Space) (-g.P)) x) • VectorFourier.fourierIntegral 𝐞 volume (innerₗ Space) … x = …
  change (𝐞 (inner ℝ (-g.P) x) : ℂ)*𝓕 (fun v : Space => Complex.exp (-(g.a:ℂ)*‖v‖^2)) x = _
  --> ⊢ ↑(𝐞 (inner ℝ (-g.P) x)) * 𝓕 … x = …
  rw [fourier_gaussian_innerProductSpace (by simpa using g.h), mul_comm, q, Complex.ofReal_mul, Complex.ofReal_cpow p]; /-> ⊢ (↑π / ↑g.a) ^ (↑(Module.finrank ℝ Space) / 2) * Complex.exp (-↑π ^ 2 * ↑‖x‖ ^ 2 / ↑g.a) * ↑(𝐞 (inner ℝ (-g.P) x)) = ↑(π / g.a) ^ ↑(3 / 2) * ↑(rexp (-π ^ 2 * ‖x‖ ^ 2 / g.a)) * ↑(𝐞 (inner ℝ (-g.P) x)) -/ simp
end
def Bt (t : ℝ) (h : 0 < t) : Bi := fp.compr₂ (ip (g0 (t*π^2) (by positivity)))
lemma BtI (t h f g) : IsI (fun x => exp (-(t*(π^2*‖x‖^2)))*fp f g x) (Bt t h f g) :=
  (ipI (g0 (t*π^2) (by positivity)) (fp f g)).c (fun x => by congr 1; change exp _ = _; congr 1; ring) rfl
lemma Ga.bt (g k : Ga) (t h) : Bt t h g.s k.s = g.q*k.q*NN (1/g.a+t+1/k.a) (g.d k) := by
  have p := g.h
  --> p : 0 < g.a
  let u : Ga := ⟨1/(1/g.a+t),g.x,g.y,g.z,by positivity⟩
  have q : 0 < u.q := by have := u.h; unfold Ga.q; /-> this : 0 < u.a  ⊢ 0 < √(π / u.a) ^ 3 -/ positivity
  have a := (NNc (one_div_pos.2 u.h) (one_div_pos.2 k.h) u.P k.P).mul (u.q*k.q)
  --> a : IsI (fun x => u.q * k.q * (NN (1 / u.a) (‖x - u.P‖ ^ 2) * NN (1 / k.a) (‖x - k.P‖ ^ 2))) (u.q * k.q * NN (1 / u.a + 1 / k.a) (‖u.P - k.P‖ ^ 2))
  have b : Z.ip u.s k.s = _ := (a.c (fun x => by rw [ml_ap, u.nn, k.nn]; ring) rfl).2
  --> b : (Z.ip u.s) k.s = u.q * k.q * NN (1 / u.a + 1 / k.a) (‖u.P - k.P‖ ^ 2)
  rw [← (BtI ..).2]
  --> ⊢ ∫ (x : Space), (fun x => rexp (-(t * (π ^ 2 * ‖x‖ ^ 2))) * ((fp g.s) k.s) x) x = …
  refine (((fpI u.s k.s).mul (g.q/u.q)).c (fun x => ?_) ?_).2
  --> x : Space  ⊢ g.q / u.q * ((fp u.s) k.s) x = rexp (-(t * (π ^ 2 * ‖x‖ ^ 2))) * ((fp g.s) k.s) x
  · simp only [fp_ap, g.f, u.f, Complex.re_ofReal_mul, Complex.im_ofReal_mul, show u.P=g.P from rfl]
    rw [show -π^2*‖x‖^2/u.a = -(t*(π^2*‖x‖^2))+ -π^2*‖x‖^2/g.a by simp only [u]; field_simp; ring, exp_add]; field_simp
  --> ⊢ g.q / u.q * (Z.ip u.s) k.s = g.q * k.q * NN (1 / g.a + t + 1 / k.a) (g.d k)
  · rw [b, Ga.de, show 1/u.a=1/g.a+t from one_div_one_div _, show u.d k=g.d k from rfl]; /-> ⊢ g.q / u.q * (u.q * k.q * NN (1 / g.a + t + 1 / k.a) (g.d k)) = g.q * k.q * NN (1 / g.a + t + 1 / k.a) (g.d k) -/ field_simp
def BB (n : ℕ) (c0 : ℝ) (c t : ℕ → ℝ) (h : ∀ i, 0 < t i) : Bi := c0 • ip+∑ i ∈ range n, c i • Bt (t i) (h i)
lemma BB_ap (n c0 c t h f g) : BB n c0 c t h f g = c0*ip f g+∑ i ∈ range n, c i*Bt (t i) (h i) f g := by simp [BB]
lemma BB_c (n c0 c t h f g) : BB n c0 c t h f g = BB n c0 c t h g f := by
  have : fp f g = fp g f := by ext; /-> x✝ : Space  ⊢ ((fp f) g) x✝ = ((fp g) f) x✝ -/ simp [fp_ap, mul_comm]
  simp [BB_ap, ip_c f, Bt, this]
lemma BB_le (n c0 c t h) {a e : ℝ} (ha : 0 ≤ a) (he : 0 < e) (H : ∀ s, 0 ≤ s → 1/(e+4*a*s) ≤ c0+∑ i ∈ range n, c i*exp (-(t i*s))) (u q) :
    2*ip u q ≤ BB n c0 c t h u u+(e*ip q q+a*dd q q) := by
  rw [BB_ap, dd_ap]
  --> ⊢ 2 * (ip u) q ≤ c0 * (ip u) u + ∑ i ∈ range n, c i * ((Bt (t i) ⋯) u) u + (e * (ip q) q + a * ∑ k, (ip ((D k) q)) ((D k) q))
  refine ((fpI u q).mul 2).le ((((fpI u u).mul c0).add (.sum _ fun i => (BtI ..).mul _)).add (((fpI q q).mul e).add ((IsI.sum _ fun k => fpI _ _).mul a))) fun x => ?_
  --> x : Space
  --> ⊢ 2 * ((fp u) q) x ≤ c0 * ((fp u) u) x + ∑ i ∈ range n, c i * (rexp (-(t i * (π ^ 2 * ‖x‖ ^ 2))) * ((fp u) u) x) + (e * ((fp q) q) x + a * ∑ i, ((fp ((D i) q)) ((D i) q)) x)
  have nn f : 0 ≤ fp f f x := add_nonneg (mul_self_nonneg _) (mul_self_nonneg _)
  have A := mul_le_mul_of_nonneg_right (H (π^2*‖x‖^2) (by positivity)) (nn u)
  --> A : 1 / (e + 4 * a * (π ^ 2 * ‖x‖ ^ 2)) * ((fp u) u) x ≤ (c0 + ∑ i ∈ range n, c i * rexp (-(t i * (π ^ 2 * ‖x‖ ^ 2)))) * ((fp u) u) x
  have B (w : ℝ) (p : 0 < w) : 2*fp u q x ≤ 1/w*fp u u x+w*fp q q x := by
    rw [← sub_nonneg]; refine (div_nonneg (nn (u-w•q)) p.le).trans_eq ?_; simp [fp_ap]; field_simp; /-> ⊢ ((fh u) x).re ^ 2 + ((fh u) x).im ^ 2 - w * (((fh u) x).re * ((fh q) x).re + ((fh u) x).im * ((fh q) x).im) - w * (((fh u) x).re * ((fh q) x).re + ((fh u) x).im * ((fh q) x).im - w * (((fh q) x).re ^ 2 + ((fh q) x).im ^ 2)) = ((fh u) x).re ^ 2 + ((fh u) x).im ^ 2 + w ^ 2 * (((fh q) x).re ^ 2 + ((fh q) x).im ^ 2) - w * (((fh u) x).re * ((fh q) x).re + ((fh u) x).im * ((fh q) x).im) * 2 -/ ring
  have C := B (e+4*a*(π^2*‖x‖^2)) (by positivity)
  --> C : 2 * ((fp u) q) x ≤ 1 / (e + 4 * a * (π ^ 2 * ‖x‖ ^ 2)) * ((fp u) u) x + (e + 4 * a * (π ^ 2 * ‖x‖ ^ 2)) * ((fp q) q) x
  simp only [fD, Fin.sum_univ_three]; simp only [add_mul, sum_mul, mul_assoc (c _)] at A
  --> A : … ≤ c0 * ((fp u) u) x + ∑ x_1 ∈ range n, c x_1 * (rexp (-(t x_1 * (π ^ 2 * ‖x‖ ^ 2))) * ((fp u) u) x)
  --> ⊢ 2 * ((fp u) q) x ≤ … + (e * ((fp q) q) x + a * (4 * π ^ 2 * x.ofLp 0 ^ 2 * ((fp q) q) x + 4 * π ^ 2 * x.ofLp 1 ^ 2 * ((fp q) q) x + 4 * π ^ 2 * x.ofLp 2 ^ 2 * ((fp q) q) x))
  linear_combination A+C+4*a*π^2*fp q q x*nsq x
lemma psd_d {n} {m : ℕ → ℕ → ℝ} {d : ℕ → ℝ} (h : Numerics.psd n fun i j => (if i=j then d i else 0)-m i j) (x : ℕ → ℝ) :
    ∑ i ∈ range n, ∑ j ∈ range n, x i*m i j*x j ≤ ∑ i ∈ range n, d i*x i^2 := by
  have := h x; simp only [mul_sub, sub_mul, sum_sub_distrib, sub_nonneg] at this
  --> this : ∑ x_1 ∈ range n, ∑ x_2 ∈ range n, x x_1 * m x_1 x_2 * x x_2 ≤ ∑ x_1 ∈ range n, ∑ x_2 ∈ range n, (x x_1 * if x_1 = x_2 then d x_1 else 0) * x x_2
  refine this.trans_eq (sum_congr rfl fun i h => ?_); simp [mem_range.1 h]; /-> i : ℕ;  h : i ∈ range n  ⊢ x i * d i * x i = d i * x i ^ 2 -/ ring
lemma bs (B : Bi) (sy : ∀ f g, B f g = B g f) (q : S) (d : ℝ) (h : ∀ u, 2*ip u q ≤ B u u+d) (n k) (v p : ℕ → S) (M : ℕ → ℕ → ℝ)
    (o : ∀ j < k, ip (p j) q = 0) (U : ℕ → ℕ → ℝ) (hU : ∀ i, ∀ j < k, U i j = B (v i) (p j)-(∑ l ∈ range k, M i l*B (p l) (p j))/2)
    (H : Numerics.psd n fun i j => (if i=j then 1 else 0)-(B (v i) (v j)-2*∑ l ∈ range k, M j l*U i l)) : ∑ i ∈ range n, ip (v i) q^2 ≤ d := by
  let x i := ip (v i) q; let w i := ∑ l ∈ range k, M i l • p l
  have e i j : ∑ l ∈ range k, M j l*U i l = B (v i-(1/2:ℝ) • w i) (w j) := by
    conv_rhs => arg 2; simp only [w]
    --> ⊢ ∑ l ∈ range k, M j l * U i l = (B (v i - (1 / 2) • w i)) (∑ l ∈ range k, M j l • p l)
    rw [map_sum]; refine sum_congr rfl fun l h => ?_
    --> l : ℕ;  h : l ∈ range k  ⊢ M j l * U i l = (B (v i - (1 / 2) • w i)) (M j l • p l)
    rw [hU i l (mem_range.1 h), map_smul]; congr 1; simp [w]; /-> ⊢ (∑ l_1 ∈ range k, M i l_1 * (B (p l_1)) (p l)) / 2 = 2⁻¹ * ∑ l_1 ∈ range k, M i l_1 * (B (p l_1)) (p l) -/ ring
  have A := psd_d H x
  --> A : ∑ i ∈ range n, ∑ j ∈ range n, x i * ((B (v i)) (v j) - 2 * ∑ l ∈ range k, M j l * U i l) * x j ≤ ∑ i ∈ range n, 1 * x i ^ 2
  simp only [e, mul_sub, sub_mul, sum_sub_distrib, mul_left_comm _ (2:ℝ), mul_assoc (2:ℝ), ← mul_sum, ← bsum, smul_sub, smul_comm (x _), ← smul_sum, one_mul] at A
  --> A : (B (∑ i ∈ range n, x i • v i)) (∑ i ∈ range n, x i • v i) - 2 * (B (∑ x_1 ∈ range n, x x_1 • v x_1 - (1 / 2) • ∑ x_1 ∈ range n, x x_1 • w x_1)) (∑ j ∈ range n, x j • w j) ≤ ∑ x_1 ∈ range n, x x_1 ^ 2
  have a : ip (∑ i ∈ range n, x i • v i) q = ∑ i ∈ range n, x i^2 := by simp [x,sq]
  have z i : ip (w i) q = 0 := by simp [w]; /-> ⊢ ∑ x ∈ range k, M i x * (ip (p x)) q = 0 -/ exact sum_eq_zero fun l h => by simp [o l (mem_range.1 h)]
  have b : ip (∑ i ∈ range n, x i • w i) q = 0 := by simp [z]
  generalize ∑ i ∈ range n, x i • v i = V at *; generalize ∑ i ∈ range n, x i • w i = W at *
  --> V : S;  a : (ip V) q = ∑ i ∈ range n, x i ^ 2;  W : S;  b : (ip W) q = 0
  --> A : (B V) V - 2 * (B (V - (1 / 2) • W)) W ≤ ∑ x_1 ∈ range n, x x_1 ^ 2
  have := h (V-W); simp at this A; change ∑ i ∈ range n, x i^2 ≤ d; /-> this : 2 * ((ip V) q - (ip W) q) ≤ (B V) V - (B V) W - ((B W) V - (B W) W) + d;  A : (B V) V ≤ ∑ x_1 ∈ range n, x x_1 ^ 2 + 2 * ((B V) W - 2⁻¹ * (B W) W) -/ linarith [sy V W]
lemma proj (n) (p : ℕ → S) (f : S) : ∃ (c : ℕ → ℝ) (q : S), f = ∑ j ∈ range n, c j • p j+q ∧ ∀ j < n, ip (p j) q = 0 := by
  let T := SchwartzMap.toLpCLM ℝ ℝ 2 (volume : Measure Space)
  have e f g : ip f g = inner ℝ (T f) (T g) := by
    rw [L2.inner_def, ip_ap]; apply integral_congr_ae
    --> ⊢ (fun a => f a * g a) =ᵐ[volume] fun a => inner ℝ (↑↑(T f) a) (↑↑(T g) a)
    filter_upwards [f.coeFn_toLp 2 volume, g.coeFn_toLp 2 volume] with x a b; /-> x : Space;  a : ↑↑(SchwartzMap.toLp f 2 volume) x = f x;  b : ↑↑(SchwartzMap.toLp g 2 volume) x = g x  ⊢ f x * g x = inner ℝ (↑↑(T f) x) (↑↑(T g) x) -/ simp [T,a,b,mul_comm]
  let K := Submodule.span ℝ (Set.range fun j : Fin n => T (p j))
  have : FiniteDimensional ℝ K := FiniteDimensional.span_of_finite ℝ (Set.finite_range _)
  obtain ⟨y,a,z,b,h⟩ := K.exists_add_mem_mem_orthogonal (T f)
  --> y : ↥(Lp ℝ 2 volume);  a : y ∈ K;  z : ↥(Lp ℝ 2 volume);  b : z ∈ Kᗮ;  h : T f = y + z
  obtain ⟨c,rfl⟩ := (Submodule.mem_span_range_iff_exists_fun ℝ).1 a
  --> c : Fin n → ℝ;  a : ∑ i, c i • T (p ↑i) ∈ K;  h : T f = ∑ i, c i • T (p ↑i) + z
  refine ⟨fun j => if h : j<n then c ⟨j,h⟩ else 0, _, (add_sub_cancel _ _).symm, fun j hj => ?_⟩
  --> j : ℕ;  hj : j < n
  --> ⊢ (ip (p j)) (f - ∑ j ∈ range n, (fun j => if h : j < n then c ⟨j, h⟩ else 0) j • p j) = 0
  rw [e, ← b _ (Submodule.subset_span ⟨⟨j,hj⟩,rfl⟩)]; congr 1; /-> ⊢ T (f - ∑ j_1 ∈ range n, (fun j_2 => if h : j_2 < n then c ⟨j_2, h⟩ else inner ℝ ((fun j => T (p ↑j)) ⟨j, hj⟩) z) j_1 • p j_1) = z -/ simp [h, sum_range]
lemma oneb (h : Bi) (sy : ∀ f g, h f g = h g f) (n k) (p r z X : ℕ → S) (mu e : ℝ) (he : 0 < e)
    (hX : ∀ l, ∃ c : ℕ → ℝ, X l = ∑ j ∈ range n, c j • p j)
    (hr : ∀ j q, h (p j) q = ip (r j) q+ip (z j) q)
    (hq : ∀ q, (∀ j < n, ip (p j) q = 0) → ∑ j ∈ range n, ip (z j) q^2+(mu+e)*ip q q ≤ h q q)
    (H : Numerics.psd n fun i j => (if i=j then -1 else 0)-(mu*ip (p i) (p j)+1/e*ip (r i) (r j)-h (p i) (p j)-∑ l ∈ range k, ip (X l) (p i)*ip (X l) (p j))) (f) :
    mu*ip f f ≤ h f f+∑ l ∈ range k, ip (X l) f^2 := by
  obtain ⟨c,q,rfl,o⟩ := proj n p f
  --> c : ℕ → ℝ;  q : S;  o : ∀ j < n, (ip (p j)) q = 0
  --> ⊢ mu * (ip (∑ j ∈ range n, c j • p j + q)) (∑ j ∈ range n, c j • p j + q) ≤ (h (∑ j ∈ range n, c j • p j + q)) (∑ j ∈ range n, c j • p j + q) + ∑ l ∈ range k, (ip (X l)) (∑ j ∈ range n, c j • p j + q) ^ 2
  have oo (c : ℕ → ℝ) : ip (∑ j ∈ range n, c j • p j) q = 0 := by simp; /-> ⊢ ∑ x ∈ range n, c x * (ip (p x)) q = 0 -/ exact sum_eq_zero fun l h => by simp [o l (mem_range.1 h)]
  have ox l : ip (X l) q = 0 := by obtain ⟨c,e⟩ := hX l; /-> he : 0 < e✝;  hq : ∀ (q : S), (∀ j < n, (ip (p j)) q = 0) → ∑ j ∈ range n, (ip (z j)) q ^ 2 + (mu + e✝) * (ip q) q ≤ (h q) q;  H : Numerics.psd n fun i j => (if i = j then -1 else 0) - (mu * (ip (p i)) (p j) + 1 / e✝ * (ip (r i)) (r j) - (h (p i)) (p j) - …);  e : X l = ∑ j ∈ range n, c j • p j -/ rw [e,oo]
  let B : Bi := ∑ l ∈ range k, (ip (X l)).smulRight (ip (X l))
  have hB f g : ∑ l ∈ range k, ip (X l) f*ip (X l) g = B f g := by simp [B]
  have A := psd_d H c
  --> A : ∑ i ∈ range n, ∑ j ∈ range n, c i * (mu * (ip (p i)) (p j) + 1 / e * (ip (r i)) (r j) - (h (p i)) (p j) - ∑ l ∈ range k, (ip (X l)) (p i) * (ip (X l)) (p j)) * c j ≤ ∑ i ∈ range n, -1 * c i ^ 2
  simp only [hB, mul_sub, sub_mul, mul_add, add_mul, sum_sub_distrib, sum_add_distrib, mul_left_comm (c _) mu, mul_left_comm (c _) (1/e), mul_assoc mu, mul_assoc (1/e), ← mul_sum, ← bsum] at A
  --> A : mu * (ip (∑ i ∈ range n, c i • p i)) (∑ i ∈ range n, c i • p i) + 1 / e * (ip (∑ i ∈ range n, c i • r i)) (∑ i ∈ range n, c i • r i) - (h (∑ i ∈ range n, c i • p i)) (∑ i ∈ range n, c i • p i) - (B (∑ i ∈ range n, c i • p i)) (∑ i ∈ range n, c i • p i) ≤ -1 * ∑ i ∈ range n, c i ^ 2
  have a : h (∑ j ∈ range n, c j • p j) q = ip (∑ j ∈ range n, c j • r j) q+∑ j ∈ range n, c j*ip (z j) q := by simp [hr, mul_add, sum_add_distrib]
  have b := oo c
  --> b : (ip (∑ j ∈ range n, c j • p j)) q = 0
  generalize ∑ j ∈ range n, c j • p j = P at *; generalize ∑ j ∈ range n, c j • r j = R at *
  --> P : S;  b : (ip P) q = 0;  R : S
  --> A : mu * (ip P) P + 1 / e * (ip R) R - (h P) P - (B P) P ≤ -1 * ∑ i ∈ range n, c i ^ 2
  --> a : (h P) q = (ip R) q + ∑ j ∈ range n, c j * (ip (z j)) q
  --> ⊢ mu * (ip (P + q)) (P + q) ≤ (h (P + q)) (P + q) + ∑ l ∈ range k, (ip (X l)) (P + q) ^ 2
  have u : 0 ≤ 1/e*ip R R+2*ip R q+e*ip q q := (div_nonneg (ip_n (R+e•q)) he.le).trans_eq (by simp [ip_c q R]; field_simp; /-> ⊢ (ip R) R + e * (ip R) q + e * ((ip R) q + e * (ip q) q) = (ip R) R + e * (ip R) q * 2 + e ^ 2 * (ip q) q -/ ring)
  have v : 0 ≤ ∑ j ∈ range n, (c j+ip (z j) q)^2 := by positivity
  simp only [add_sq, sum_add_distrib, mul_assoc, ← mul_sum] at v
  --> v : 0 ≤ ∑ x ∈ range n, c x ^ 2 + 2 * ∑ i ∈ range n, c i * (ip (z i)) q + ∑ x ∈ range n, (ip (z x)) q ^ 2
  simp only [map_add, LinearMap.add_apply, ox, add_zero, sq, hB, ip_c q P, b, sy q P]
  --> ⊢ mu * ((ip P) P + (0 + (ip q) q)) ≤ (h P) P + (h P) q + ((h P) q + (h q) q) + (B P) P
  linarith [hq q o]
end
section
abbrev X := Fin 36 → Space
lemma sp1 (i : Fin 36) : ∃ e : X ≃ᵐ Space × (Fin 35 → Space), MeasurePreserving e ∧ ∀ x, e x = (x i, fun k => x (i.succAbove k)) :=
  ⟨_, volume_preserving_piFinSuccAbove (fun _ => Space) i, fun _ => rfl⟩
lemma sp2 {i j : Fin 36} (h : i ≠ j) : ∃ (e : X ≃ᵐ (Space × Space) × (Fin 34 → Space)) (t : Fin 34 → Fin 36), MeasurePreserving e ∧ (∀ x, e x = ((x i,x j), fun k => x (t k))) ∧
    (∀ k, t k ≠ i ∧ t k ≠ j) ∧ (∀ k, k ≠ i → k ≠ j → ∃ l, t l = k) ∧ ∀ f : Fin 36 → ℝ, ∏ k, f k = f i*f j*∏ k, f (t k) := by
  obtain ⟨j,rfl⟩ := Fin.exists_succAbove_eq h.symm
  --> j : Fin 35;  h : i ≠ i.succAbove j
  --> ⊢ ∃ e t, … ∧ (∀ (x : X), e x = ((x i, x (i.succAbove j)), fun k => x (t k))) ∧ (∀ (k : Fin 34), t k ≠ i ∧ t k ≠ i.succAbove j) ∧ (∀ (k : Fin 36), k ≠ i → k ≠ i.succAbove j → ∃ l, t l = k) ∧ ∀ (f : Fin 36 → ℝ), ∏ k, f k = f i * f (i.succAbove j) * ∏ k, f (t k)
  refine ⟨(MeasurableEquiv.piFinSuccAbove (fun _ => Space) i).trans ((MeasurableEquiv.prodCongr (.refl _) (.piFinSuccAbove (fun _ => Space) j)).trans MeasurableEquiv.prodAssoc.symm), fun k => i.succAbove (j.succAbove k), ?_, fun _ => rfl, by simp, fun k a b => ?_, fun f => ?_⟩
  --> ⊢ MeasurePreserving (⇑((MeasurableEquiv.piFinSuccAbove (fun x => Space) i).trans (((MeasurableEquiv.refl Space).prodCongr (MeasurableEquiv.piFinSuccAbove (fun x => Space) j)).trans MeasurableEquiv.prodAssoc.symm))) volume volume
  · exact ((volume_preserving_prodAssoc.symm _).comp ((MeasurePreserving.id volume).prod (volume_preserving_piFinSuccAbove (fun _ => Space) j))).comp (volume_preserving_piFinSuccAbove (fun _ => Space) i)
  --> k : Fin 36;  a : k ≠ i;  b : k ≠ i.succAbove j  ⊢ ∃ l, (fun k => i.succAbove (j.succAbove k)) l = k
  · obtain ⟨k,rfl⟩ := Fin.exists_succAbove_eq a
    --> k : Fin 35;  a : i.succAbove k ≠ i;  b : i.succAbove k ≠ i.succAbove j
    --> ⊢ ∃ l, (fun k => i.succAbove (j.succAbove k)) l = i.succAbove k
    simpa using b
  --> f : Fin 36 → ℝ
  --> ⊢ ∏ k, f k = f i * f (i.succAbove j) * ∏ k, f ((fun k => i.succAbove (j.succAbove k)) k)
  · rw [Fin.prod_univ_succAbove _ i, Fin.prod_univ_succAbove _ j, mul_assoc]
section
variable {A B : Type} [MeasureSpace A] [MeasureSpace B] [SigmaFinite (volume : Measure A)] [SigmaFinite (volume : Measure B)] {e : X ≃ᵐ A × B}
lemma IsI.sl {F : X → ℝ} {v} (h : IsI F v) (m : MeasurePreserving e) : v = ∫ r, ∫ y, F (e.symm (y,r)) := by
  rw [← h.2, ← (m.symm e).integral_comp']; /-> ⊢ ∫ (x : A × B), F (e.symm x) ∂volume = ∫ (r : B) (y : A), F (e.symm (y, r)) -/ exact integral_prod_symm _ ((m.symm e).integrable_comp_of_integrable h.1)
lemma IsI.pr {f : A → ℝ} {g : B → ℝ} {u v} (a : IsI f u) (b : IsI g v) (m : MeasurePreserving e) : IsI (fun x => f (e x).1*g (e x).2) (u*v) :=
  ⟨m.integrable_comp_of_integrable (a.1.mul_prod b.1), (m.integral_comp' fun p => f p.1*g p.2).trans (a.2 ▸ b.2 ▸ integral_prod_mul f g)⟩
end
lemma IsI.pi {n} {f : Fin n → Space → ℝ} {u : Fin n → ℝ} (h : ∀ k, IsI (f k) (u k)) : IsI (fun x : Fin n → Space => ∏ k, f k (x k)) (∏ k, u k) :=
  ⟨Integrable.fintype_prod fun k => (h k).1, by simp only [integral_fintype_prod_volume_eq_prod, (h _).2]⟩
lemma IsI.s1 {F : X → ℝ} {v} (h : IsI F v) (i) (H : ∀ x, 0 ≤ ∫ y, F (update x i y)) : 0 ≤ v := by
  obtain ⟨e,m,he⟩ := sp1 i
  --> e : X ≃ᵐ Space × (Fin 35 → Space);  m : MeasurePreserving (⇑e) volume volume
  --> he : ∀ (x : X), e x = (x i, fun k => x (i.succAbove k))
  rw [h.sl m]; refine integral_nonneg fun r => (H (e.symm (0,r))).trans_eq ?_
  --> r : Fin 35 → Space
  --> ⊢ ∫ (y : Space), F (update (e.symm (0, r)) i y) = ∫ (y : Space), F (e.symm (y, r))
  congr! 3; rw [e.eq_symm_apply, he]; /-> x✝ : Space  ⊢ (update (e.symm (0, r)) i x✝ i, fun k => update (e.symm (0, r)) i x✝ (i.succAbove k)) = (x✝, r) -/ simpa using congrArg Prod.snd (he (e.symm (0,r))).symm
lemma IsI.s2 {F : X → ℝ} {v} (h : IsI F v) {i j} (n : i ≠ j) (H : ∀ x, 0 ≤ ∫ y : Space × Space, F (update (update x j y.2) i y.1)) : 0 ≤ v := by
  obtain ⟨e,t,m,he,a,-⟩ := sp2 n
  --> e : X ≃ᵐ (Space × Space) × (Fin 34 → Space);  t : Fin 34 → Fin 36
  --> m : MeasurePreserving (⇑e) volume volume;  he : ∀ (x : X), e x = ((x i, x j), fun k => x (t k))
  --> a : ∀ (k : Fin 34), t k ≠ i ∧ t k ≠ j
  rw [h.sl m]; refine integral_nonneg fun r => (H (e.symm (0,r))).trans_eq ?_
  --> r : Fin 34 → Space
  --> ⊢ ∫ (y : Space × Space), F (update (update (e.symm (0, r)) j y.2) i y.1) = ∫ (y : Space × Space), F (e.symm (y, r))
  congr! 3; rw [e.eq_symm_apply, he]; /-> x✝ : Space × Space  ⊢ ((update (update (e.symm (0, r)) j x✝.2) i x✝.1 i, update (update (e.symm (0, r)) j x✝.2) i x✝.1 j), fun k => update (update (e.symm (0, r)) j x✝.2) i x✝.1 (t k)) = (x✝, r) -/ simpa [a,n.symm] using congrArg Prod.snd (he (e.symm (0,r))).symm
open scoped CompactlySupported
abbrev T := C_c(X,ℝ)
lemma Ti (F : T) : Integrable F := F.continuous.integrable_of_hasCompactSupport F.hasCompactSupport
def I : T →ₗ[ℝ] T →ₗ[ℝ] ℝ := LinearMap.mk₂ ℝ (fun F G => ∫ x, (F*G) x)
  (fun a b c => by rw [add_mul]; exact integral_add (Ti (a*c)) (Ti (b*c))) (by intros; /-> c✝ : ℝ;  m✝ n✝ : T  ⊢ ∫ (x : X), (c✝ • m✝ * n✝) x = c✝ • ∫ (x : X), (m✝ * n✝) x -/ simp [mul_assoc, integral_const_mul])
  (fun a b c => by rw [mul_add]; exact integral_add (Ti (a*b)) (Ti (a*c))) (fun c _ _ => by simp [mul_left_comm _ c, integral_const_mul])
lemma II (F G : T) : IsI (fun x => F x*G x) (I F G) := isI (Ti (F*G))
lemma I_c (F G) : I F G = I G F := by simp only [← (II _ _).2, mul_comm]
lemma I_n (F) : 0 ≤ I F F := (II F F).nn fun _ => mul_self_nonneg _
lemma Tb (F : T) : ∃ r > 0, ∀ x i, r < ‖x i‖ → F x = 0 := by
  obtain ⟨r,p,h⟩ := F.hasCompactSupport.exists_pos_le_norm
  --> r : ℝ;  p : 0 < r;  h : ∀ (x : X), r ≤ ‖x‖ → F x = 0
  exact ⟨r,p,fun x i a => h x (a.le.trans (norm_le_pi_norm x i))⟩
lemma hcs {E} [NormedAddCommGroup E] [ProperSpace E] {f : E → ℝ} (r) (h : ∀ x, r < ‖x‖ → f x = 0) : HasCompactSupport f :=
  .intro (isCompact_closedBall 0 r) fun x a => h x (by simpa using a)
lemma T1 (F : T) (x i) : HasCompactSupport fun y => F (update x i y) := by
  obtain ⟨r,_,h⟩ := Tb F; /-> r : ℝ;  left✝ : r > 0;  h : ∀ (x : X) (i : Fin 36), r < ‖x i‖ → F x = 0 -/ exact hcs r fun y a => h _ i (by simpa)
lemma T2 (F : T) (x) {i j} (n : i ≠ j) : HasCompactSupport fun y : Space × Space => F (update (update x j y.2) i y.1) := by
  obtain ⟨r,_,h⟩ := Tb F; exact hcs r fun y a => (lt_max_iff.1 a).elim (fun a => h _ i (by simpa)) fun a => h _ j (by simpa [n.symm])
def cn (i : Fin 36) (u : S) (F : T) (x : X) := ∫ y, u y*F (update x i y)
lemma cnI (i) (u : S) (F : T) (x) : IsI (fun y => u y*F (update x i y)) (cn i u F x) :=
  isI (Continuous.integrable_of_hasCompactSupport (by fun_prop) (T1 F x i).mul_left)
@[simp] lemma cn_u (i u F x y) : cn i u F (update x i y) = cn i u F x := by simp [cn]
abbrev SC := {w : S // HasCompactSupport w}
def R0 (i : Fin 36) (w : SC) (u : S) (F : T) : T where
  toFun x := w.1 (x i)*cn i u F x
  continuous_toFun := by
    --> ⊢ Continuous fun x => ↑w (x i) * cn i u F x
    obtain ⟨r,_,h⟩ := Tb F
    --> r : ℝ;  left✝ : r > 0;  h : ∀ (x : X) (i : Fin 36), r < ‖x i‖ → F x = 0
    refine Continuous.mul (by fun_prop) (continuousOn_univ.1 (continuousOn_integral_of_compact_support (isCompact_closedBall 0 r) (Continuous.continuousOn (by simp only [uncurry_def]; fun_prop)) fun x y _ a => ?_))
    --> x : X;  y : Space;  x✝ : x ∈ Set.univ;  a : y ∉ Metric.closedBall 0 r  ⊢ u y * F (update x i y) = 0
    rw [h _ i (by simpa using a), mul_zero]
  hasCompactSupport' := by
    --> ⊢ HasCompactSupport fun x => ↑w (x i) * cn i u F x
    obtain ⟨r,p,h⟩ := Tb F; obtain ⟨s,q,k⟩ := w.2.exists_pos_le_norm
    --> r : ℝ;  p : r > 0;  h : ∀ (x : X) (i : Fin 36), r < ‖x i‖ → F x = 0;  s : ℝ;  q : 0 < s
    --> k : ∀ (x : Space), s ≤ ‖x‖ → ↑w x = 0
    refine hcs (r+s) fun x a => ?_
    --> x : X;  a : r + s < ‖x‖  ⊢ ↑w (x i) * cn i u F x = 0
    rw [← not_le, pi_norm_le_iff_of_nonneg (by positivity)] at a; push Not at a; obtain ⟨j,a⟩ := a
    --> j : Fin 36;  a : r + s < ‖x j‖
    obtain rfl|n := eq_or_ne j i
    --> ⊢ ↑w (x j) * cn j u F x = 0
    · simp [k (x j) (by linarith)]
    --> n : j ≠ i
    · simp [cn, fun y => h (update x i y) j (by simp [n]; /-> y : Space  ⊢ r < ‖x j‖ -/ linarith)]
lemma R0_ap (i w u F x) : R0 i w u F x = w.1 (x i)*cn i u F x := rfl
def R (i : Fin 36) (w : SC) : S →ₗ[ℝ] T →ₗ[ℝ] T := LinearMap.mk₂ ℝ (R0 i w)
  (fun a b c => by ext x; /-> x : X  ⊢ (R0 i w (a + b) c) x = (R0 i w a c + R0 i w b c) x -/ simp [R0_ap, cn, add_mul, integral_add (cnI ..).1 (cnI ..).1, mul_add])
  (fun c a b => by ext x; simp [R0_ap, cn, mul_assoc, integral_const_mul]; /-> x : X  ⊢ ↑w (x i) * (c * ∫ (a_1 : Space), a a_1 * b (update x i a_1)) = c * (↑w (x i) * ∫ (y : Space), a y * b (update x i y)) -/ ring)
  (fun a b c => by ext x; /-> x : X  ⊢ (R0 i w a (b + c)) x = (R0 i w a b + R0 i w a c) x -/ simp [R0_ap, cn, integral_add (cnI ..).1 (cnI ..).1, mul_add])
  (fun c a b => by ext x; /-> x : X  ⊢ (R0 i w a (c • b)) x = (c • R0 i w a b) x -/ simp [R0_ap, cn, mul_left_comm _ c, integral_const_mul])
lemma R_ap (i w u F x) : R i w u F x = w.1 (x i)*cn i u F x := rfl
def bump (r : ℝ) (h : 0 < r) : ContDiffBump (0 : Space) := ⟨r,r+1,h,by simp⟩
lemma exE : ∃ e : SC, ip e.1 e.1 = 1 := by
  let b := bump 1 one_pos; let f : S := b.hasCompactSupport.toSchwartzMap b.contDiff
  have p : 0 < ip f f := (b.continuous.mul b.continuous).integral_pos_of_hasCompactSupport_nonneg_nonzero b.hasCompactSupport.mul_left (fun x => mul_self_nonneg _) (x := 0)
    (by change b 0*b 0 ≠ 0; simp [b.one_of_mem_closedBall (x := 0) (by simp [b,bump])])
  refine ⟨⟨(√(ip f f))⁻¹ • f, b.hasCompactSupport.mul_left⟩, ?_⟩
  --> ⊢ (ip ↑⟨(√((ip f) f))⁻¹ • f, ⋯⟩) ↑⟨(√((ip f) f))⁻¹ • f, ⋯⟩ = 1
  simp; field_simp; /-> ⊢ (ip f) f = √((ip f) f) ^ 2 -/ rw [sq_sqrt p.le]
def eE := exE.choose
lemma eI : IsI (fun x => eE.1 x*eE.1 x) 1 := (ipI _ _).c (fun _ => rfl) exE.choose_spec
abbrev an (i) := R i eE
lemma anI (i u w F G x) : IsI (fun y => an i u F (update x i y)*an i w G (update x i y)) (cn i u F x*cn i w G x) :=
  (eI.mul _).c (fun y => by simp [R_ap]; ring) (mul_one _)
lemma R_I (i w u F G) : I (R i w u F) G = I (an i u F) (an i w.1 G) := by
  have a x : IsI (fun y => R i w u F (update x i y)*G (update x i y)) (cn i u F x*cn i w.1 G x) :=
    ((cnI ..).mul _).c (fun y => by simp [R_ap]; ring) rfl
  apply le_antisymm <;> rw [← sub_nonneg] <;> refine ((II _ _).sub (II _ _)).s1 i fun x => ?_
  --> x : Fin 36 → Space
  --> ⊢ 0 ≤ ∫ (y : Space), (((an i) u) F) (update x i y) * (((an i) ↑w) G) (update x i y) - (((R i w) u) F) (update x i y) * G (update x i y)
  · rw [((anI ..).sub (a x)).2, sub_self]
  --> x : Fin 36 → Space
  --> ⊢ 0 ≤ ∫ (y : Space), (((R i w) u) F) (update x i y) * G (update x i y) - (((an i) u) F) (update x i y) * (((an i) ↑w) G) (update x i y)
  · rw [((a x).sub (anI ..)).2, sub_self]
def c2 (i j : Fin 36) (u v : S) (F : T) (x : X) := ∫ y : Space × Space, u y.1*v y.2*F (update (update x j y.2) i y.1)
lemma c2_u {i j} (n : i ≠ j) (u v F x a b) : c2 i j u v F (update (update x j b) i a) = c2 i j u v F x := by simp [c2, update_comm n]
lemma RR {i j} (n : i ≠ j) (a b u v F x) : R j b v (R i a u F) x = a.1 (x i)*b.1 (x j)*c2 i j u v F x := by
  rw [c2, Measure.volume_eq_prod, integral_prod_symm _ (Continuous.integrable_of_hasCompactSupport (f := fun y : Space × Space => u y.1*v y.2*F (update (update x j y.2) i y.1)) (by fun_prop) (T2 F x n).mul_left)]
  --> ⊢ (((R j b) v) (((R i a) u) F)) x = ↑a (x i) * ↑b (x j) * ∫ (y : Space), ∫ (x_1 : Space), u (x_1, y).1 * v (x_1, y).2 * F (update (update x j (x_1, y).2) i (x_1, y).1) ∂volume ∂volume
  simp only [R_ap, cn, update_of_ne n, ← integral_const_mul]; congr! 4; /-> x✝¹ x✝ : Space  ⊢ ↑b (x j) * (v x✝¹ * (↑a (x i) * (u x✝ * F (update (update x j x✝¹) i x✝)))) = ↑a (x i) * ↑b (x j) * (u x✝ * v x✝¹ * F (update (update x j x✝¹) i x✝)) -/ ring
lemma R_c {i j} (n : i ≠ j) (a b u v F) : R j b v (R i a u F) = R i a u (R j b v F) := by
  ext x; rw [RR n, RR n.symm, mul_comm (a.1 _)]; congr 1
  --> x : X  ⊢ c2 i j u v F x = c2 j i v u F x
  refine (integral_prod_swap _).symm.trans ?_; simp [c2, update_comm n, mul_comm (u _)]; /-> ⊢ ∫ (z : Space × Space), v z.1 * u z.2 * F (update (update x j z.1) i z.2) ∂volume.prod volume = ∫ (y : Space × Space), v y.1 * u y.2 * F (update (update x j y.1) i y.2) -/ rfl
lemma R_s (i a b u v F) : R i b v (R i a u F) = ip v a.1 • R i b u F := by
  ext x; rw [R_ap, cn]; /-> x : X  ⊢ ↑b (x i) * ∫ (y : Space), v y * (((R i a) u) F) (update x i y) = ((ip v) ↑a • ((R i b) u) F) x -/ simp [R_ap, ← mul_assoc, integral_mul_const, ip_ap, mul_comm (b.1 _)]
def As (s : Finset (Fin 36)) : Submodule ℝ T where
  carrier := {F | ∀ i ∈ s, ∀ j ∈ s, i ≠ j → ∀ x, F (x ∘ Equiv.swap i j) = -F x}
  add_mem' a b i p j q n x := by simp [a i p j q n, b i p j q n, add_comm]
  zero_mem' := by simp
  smul_mem' c F a i p j q n x := by simp [a i p j q n]
lemma As_R {s F} (h : F ∈ As s) {k} (o : k ∉ s) (w u) : R k w u F ∈ As s := by
  intro i p j q n x
  --> i : Fin 36;  p : i ∈ s;  j : Fin 36;  q : j ∈ s;  n : i ≠ j;  x : Fin 36 → Space
  --> ⊢ (((R k w) u) F) (x ∘ ⇑(Equiv.swap i j)) = -(((R k w) u) F) x
  have e : Equiv.swap i j k = k := Equiv.swap_apply_of_ne_of_ne (by grind) (by grind)
  have := fun y => h i p j q n (update x k y)
  --> this : ∀ (y : Space), F (update x k y ∘ ⇑(Equiv.swap i j)) = -F (update x k y)
  simp only [update_comp_equiv, Equiv.symm_swap, e] at this
  --> this : ∀ (y : Space), F (update (x ∘ ⇑(Equiv.swap i j)) k y) = -F (update x k y)
  simp [R_ap, cn, e, this, integral_neg]
lemma R_z {s F} (h : F ∈ As s) {i j} (p : i ∈ s) (q : j ∈ s) (n : i ≠ j) (a b u) : R j b u (R i a u F) = 0 := by
  ext x
  --> x : X  ⊢ (((R j b) u) (((R i a) u) F)) x = 0 x
  have : c2 i j u u F x = -c2 i j u u F x := by
    refine (integral_prod_swap _).symm.trans ?_
    --> ⊢ ∫ (z : Space × Space), u z.swap.1 * u z.swap.2 * F (update (update x j z.swap.2) i z.swap.1) ∂volume.prod volume = -c2 i j u u F x
    rw [c2, ← integral_neg]; congr 1; ext y; rw [← mul_neg, ← h i p j q n, mul_comm (u y.1)]; congr 2
    --> y : Space × Space
    --> ⊢ update (update x j y.swap.2) i y.swap.1 = update (update x j y.2) i y.1 ∘ ⇑(Equiv.swap i j)
    funext k; simp only [comp, update_apply, Equiv.swap_apply_def, Prod.swap]; /-> k : Fin 36  ⊢ (if k = i then y.2 else if k = j then y.1 else x k) = if (if k = i then j else if k = j then i else k) = i then y.1 else if (if k = i then j else if k = j then i else k) = j then y.2 else x (if k = i then j else if k = j then i else k) -/ grind
  simp [RR n, show c2 i j u u F x = 0 by linarith]
def nn (s : Finset (Fin 36)) (u : S) (F : T) := ∑ i ∈ s, I (an i u F) (an i u F)
lemma nn_n (s u F) : 0 ≤ nn s u F := sum_nonneg fun _ _ => I_n _
def AA (s : Finset (Fin 36)) (u : SC) (t : ℝ) (F : T) := F-t • ∑ i ∈ s, R i u u.1 F
lemma AA_I {s F} (h : F ∈ As s) (u t) : I (AA s u t F) (AA s u t F) = I F F-(2*t-t^2*ip u.1 u.1)*nn s u.1 F := by
  have a G : I (∑ i ∈ s, R i u u.1 F) G = ∑ i ∈ s, I (an i u.1 F) (an i u.1 G) := by simp only [map_sum, LinearMap.sum_apply, R_I _ u]
  have b : I (∑ i ∈ s, R i u u.1 F) (∑ i ∈ s, R i u u.1 F) = ip u.1 u.1*nn s u.1 F := by
    rw [a, nn, mul_sum]; refine sum_congr rfl fun i p => ?_
    --> i : Fin 36;  p : i ∈ s
    --> ⊢ (I (((an i) ↑u) F)) (((an i) ↑u) (∑ i ∈ s, ((R i u) ↑u) F)) = (ip ↑u) ↑u * (I (((an i) ↑u) F)) (((an i) ↑u) F)
    rw [map_sum, sum_eq_single_of_mem i p fun j q n => R_z h q p n _ _ _, R_s]; /-> ⊢ (I (((an i) ↑u) F)) ((ip ↑u) ↑u • ((R i eE) ↑u) F) = (ip ↑u) ↑u * (I (((an i) ↑u) F)) (((an i) ↑u) F) -/ simp
  simp only [AA, map_sub, map_smul, LinearMap.sub_apply, LinearMap.smul_apply, smul_eq_mul, b, I_c F (∑ i ∈ s, _), a F, nn]; /-> ⊢ (I F) F - t * ∑ i ∈ s, (I (((an i) ↑u) F)) (((an i) ↑u) F) - t * (∑ i ∈ s, (I (((an i) ↑u) F)) (((an i) ↑u) F) - t * ((ip ↑u) ↑u * ∑ i ∈ s, (I (((an i) ↑u) F)) (((an i) ↑u) F))) = (I F) F - (2 * t - t ^ 2 * (ip ↑u) ↑u) * ∑ i ∈ s, (I (((an i) ↑u) F)) (((an i) ↑u) F) -/ ring
lemma cut (F : T) (u : S) : ∃ w : SC, ip w.1 w.1 ≤ ip u u ∧ ∀ i, an i w.1 F = an i u F := by
  obtain ⟨r,p,h⟩ := Tb F; let b := bump r p
  --> r : ℝ;  p : r > 0;  h : ∀ (x : X) (i : Fin 36), r < ‖x i‖ → F x = 0
  have c : HasCompactSupport fun x => b x*u x := b.hasCompactSupport.mul_right
  refine ⟨⟨c.toSchwartzMap (b.contDiff.mul (u.smooth ⊤)),c⟩, (ipI _ _).le (ipI _ _) fun x => ?_, fun i => ?_⟩
  --> x : Space  ⊢ ↑⟨c.toSchwartzMap ⋯, c⟩ x * ↑⟨c.toSchwartzMap ⋯, c⟩ x ≤ u x * u x
  · change b x*u x*(b x*u x) ≤ _; rw [mul_mul_mul_comm]; /-> ⊢ ↑b x * ↑b x * (u x * u x) ≤ u x * u x -/ exact mul_le_of_le_one_left (mul_self_nonneg _) (mul_le_one₀ b.le_one b.nonneg b.le_one)
  --> i : Fin 36  ⊢ ((an i) ↑⟨c.toSchwartzMap ⋯, c⟩) F = ((an i) u) F
  ext x; simp only [R_ap, cn]; congr 2; ext y; change b y*u y*_ = _
  --> x : X;  y : Space  ⊢ ↑b y * u y * F (update x i y) = u y * F (update x i y)
  rcases le_or_gt ‖y‖ r with a|a
  --> a : ‖y‖ ≤ r
  · rw [b.one_of_mem_closedBall (by simpa [b,bump]), one_mul]
  --> a : r < ‖y‖
  · simp [h (update x i y) i (by simpa)]
lemma pauli {s F} (h : F ∈ As s) (u) : nn s u F ≤ ip u u*I F F := by
  obtain ⟨w,a,b⟩ := cut F u
  --> w : SC;  a : (ip ↑w) ↑w ≤ (ip u) u;  b : ∀ (i : Fin 36), ((an i) ↑w) F = ((an i) u) F
  have e : nn s w.1 F = nn s u F := by simp only [nn,b]
  have := discrim_le_zero (a := ip w.1 w.1*nn s u F) (b := -2*nn s u F) (c := I F F) fun t => by have := I_n (AA s w t F); rw [AA_I h, e] at this; /-> t : ℝ;  this : 0 ≤ (I F) F - (2 * t - t ^ 2 * (ip ↑w) ↑w) * nn s u F  ⊢ 0 ≤ (ip ↑w) ↑w * nn s u F * (t * t) + -2 * nn s u F * t + (I F) F -/ linarith
  --> this : discrim ((ip ↑w) ↑w * nn s u F) (-2 * nn s u F) ((I F) F) ≤ 0
  rcases (nn_n s u F).eq_or_lt with o|o
  --> o : 0 = nn s u F
  · rw [← o]; /-> ⊢ 0 ≤ (ip u) u * (I F) F -/ exact mul_nonneg (ip_n _) (I_n _)
  --> o : 0 < nn s u F
  · exact le_trans (le_of_mul_le_mul_left (by unfold discrim at this; linarith) o) (mul_le_mul_of_nonneg_right a (I_n _))
def Bf (s t : Finset (Fin 36)) (p : S) (F : T) : Bi := ∑ i ∈ s, ∑ j ∈ t, ((an j).flip ∘ₗ (an i).flip F).compr₂ (I.flip (an j p (an i p F)))
lemma Bf_ap (s t p F u v) : Bf s t p F u v = ∑ i ∈ s, ∑ j ∈ t, I (an j v (an i u F)) (an j p (an i p F)) := by simp [Bf]
section
variable {s t : Finset (Fin 36)} {F : T} (d : Disjoint s t)
include d
lemma Bf_c (p u v) : Bf s t p F u v = Bf t s p F v u := by
  rw [Bf_ap, Bf_ap, sum_comm]; refine sum_congr rfl fun j q => sum_congr rfl fun i p => ?_
  --> j : Fin 36;  q : j ∈ t;  i : Fin 36;  p : i ∈ s
  --> ⊢ (I (((an j) v) (((an i) u) F))) (((an j) p✝) (((an i) p✝) F)) = (I (((an i) u) (((an j) v) F))) (((an i) p✝) (((an j) p✝) F))
  simp only [R_c (d.forall_ne_finset p q)]
lemma P_le (b : F ∈ As t) (u v) : ∑ i ∈ s, nn t v (an i u F) ≤ ip v v*nn s u F := by
  rw [nn, mul_sum]; /-> ⊢ ∑ i ∈ s, nn t v (((an i) u) F) ≤ ∑ i ∈ s, (ip v) v * (I (((an i) u) F)) (((an i) u) F) -/ exact sum_le_sum fun i p => pauli (As_R b (disjoint_left.1 d p) _ _) v
lemma Bf_le (b : F ∈ As t) (p u v) : 2*|Bf s t p F u v| ≤ nn s u F+ip v v*Bf s t p F p p := by
  have := discrim_le_zero (c := ip v v*nn s u F) (b := 2*Bf s t p F u v) (a := Bf s t p F p p) fun r => by
    --> r : ℝ  ⊢ 0 ≤ ((Bf s t p F) p) p * (r * r) + 2 * ((Bf s t p F) u) v * r + (ip v) v * nn s u F
    grw [← P_le d b]; simp only [Bf_ap, nn, sum_mul, mul_sum, ← sum_add_distrib]
    --> ⊢ 0 ≤ ∑ x ∈ s, ∑ x_1 ∈ t, ((I (((an x_1) p) (((an x) p) F))) (((an x_1) p) (((an x) p) F)) * (r * r) + 2 * (I (((an x_1) v) (((an x) u) F))) (((an x_1) p) (((an x) p) F)) * r + (I (((an x_1) v) (((an x) u) F))) (((an x_1) v) (((an x) u) F)))
    refine sum_nonneg fun i _ => sum_nonneg fun j _ => (I_n (an j v (an i u F)+r • an j p (an i p F))).trans_eq ?_
    --> i : Fin 36;  x✝¹ : i ∈ s;  j : Fin 36;  x✝ : j ∈ t
    --> ⊢ (I (((an j) v) (((an i) u) F) + r • ((an j) p) (((an i) p) F))) (((an j) v) (((an i) u) F) + r • ((an j) p) (((an i) p) F)) = (I (((an j) p) (((an i) p) F))) (((an j) p) (((an i) p) F)) * (r * r) + 2 * (I (((an j) v) (((an i) u) F))) (((an j) p) (((an i) p) F)) * r + (I (((an j) v) (((an i) u) F))) (((an j) v) (((an i) u) F))
    simp [I_c (an j p _) (an j v _)]; /-> ⊢ … + r * (I (((an j) v) (((an i) u) F))) (((an j) p) (((an i) p) F)) + r * ((I (((an j) v) (((an i) u) F))) (((an j) p) (((an i) p) F)) + r * (I (((an j) p) (((an i) p) F))) (((an j) p) (((an i) p) F))) = (I (((an j) p) (((an i) p) F))) (((an j) p) (((an i) p) F)) * (r * r) + 2 * (I (((an j) v) (((an i) u) F))) (((an j) p) (((an i) p) F)) * r + (I (((an j) v) (((an i) u) F))) (((an j) v) (((an i) u) F)) -/ ring
  --> this : discrim (((Bf s t p F) p) p) (2 * ((Bf s t p F) u) v) ((ip v) v * nn s u F) ≤ 0
  have P : 0 ≤ Bf s t p F p p := by rw [Bf_ap]; /-> ⊢ 0 ≤ ∑ i ∈ s, ∑ j ∈ t, (I (((an j) p) (((an i) p) F))) (((an j) p) (((an i) p) F)) -/ exact sum_nonneg fun i _ => nn_n ..
  apply le_of_sq_le_sq _ (add_nonneg (nn_n ..) (mul_nonneg (ip_n _) P))
  --> ⊢ (2 * |((Bf s t p F) u) v|) ^ 2 ≤ (nn s u F + (ip v) v * ((Bf s t p F) p) p) ^ 2
  rw [mul_pow, sq_abs]; unfold discrim at this; /-> this : (2 * ((Bf s t p F) u) v) ^ 2 - 4 * ((Bf s t p F) p) p * ((ip v) v * nn s u F) ≤ 0  ⊢ 2 ^ 2 * ((Bf s t p F) u) v ^ 2 ≤ (nn s u F + (ip v) v * ((Bf s t p F) p) p) ^ 2 -/ linarith [sq_nonneg (nn s u F-ip v v*Bf s t p F p p)]
lemma Qc (a : F ∈ As s) (b : F ∈ As t) (p) (h : ip p p ≤ 1) : nn s p F+nn t p F ≤ I F F+Bf s t p F p p := by
  obtain ⟨w,l,e⟩ := cut F p
  --> w : SC;  l : (ip ↑w) ↑w ≤ (ip p) p;  e : ∀ (i : Fin 36), ((an i) ↑w) F = ((an i) p) F
  have m : AA t w 1 F ∈ As s := sub_mem a (Submodule.smul_mem _ _ (sum_mem fun j q => As_R a (disjoint_right.1 d q) _ _))
  have K := (pauli m p).trans (mul_le_of_le_one_left (I_n _) h)
  --> K : nn s p (AA t w 1 F) ≤ (I (AA t w 1 F)) (AA t w 1 F)
  have E : nn s p (AA t w 1 F) = nn s p F-(2*1-1^2*ip w.1 w.1)*Bf s t p F p p := by
    rw [nn, nn, Bf_ap, mul_sum, ← sum_sub_distrib]; refine sum_congr rfl fun i hi => ?_
    --> i : Fin 36;  hi : i ∈ s
    --> ⊢ (I (((an i) p) (AA t w 1 F))) (((an i) p) (AA t w 1 F)) = (I (((an i) p) F)) (((an i) p) F) - (2 * 1 - 1 ^ 2 * (ip ↑w) ↑w) * ∑ j ∈ t, (I (((an j) p) (((an i) p) F))) (((an j) p) (((an i) p) F))
    have : an i p (AA t w 1 F) = AA t w 1 (an i p F) := by
      simp only [AA, map_sub, map_smul, map_sum]; congr 2; /-> ⊢ ∑ x ∈ t, ((an i) p) (((R x w) ↑w) F) = ∑ i_1 ∈ t, ((R i_1 w) ↑w) (((an i) p) F) -/ exact sum_congr rfl fun j q => (R_c (d.forall_ne_finset hi q) ..).symm
    rw [this, AA_I (As_R b (disjoint_left.1 d hi) _ _)]; congr 2
    --> ⊢ nn t (↑w) (((R i eE) p) F) = ∑ j ∈ t, (I (((an j) p) (((an i) p) F))) (((an j) p) (((an i) p) F))
    exact sum_congr rfl fun j q => by simp only [an] at *; /-> e : ∀ (i : Fin 36), ((R i eE) ↑w) F = ((R i eE) p) F;  this : ((R i eE) p) (AA t w 1 F) = AA t w 1 (((R i eE) p) F);  j : Fin 36;  q : j ∈ t  ⊢ (I (((R j eE) ↑w) (((R i eE) p) F))) (((R j eE) ↑w) (((R i eE) p) F)) = (I (((R j eE) p) (((R i eE) p) F))) (((R j eE) p) (((R i eE) p) F)) -/ simp only [R_c (d.forall_ne_finset hi q), e]
  rw [E, AA_I b, show nn t w.1 F = nn t p F by simp only [nn,e]] at K
  --> K : nn s p F - (2 * 1 - 1 ^ 2 * (ip ↑w) ↑w) * ((Bf s t p F) p) p ≤ (I F) F - (2 * 1 - 1 ^ 2 * (ip ↑w) ↑w) * nn t p F
  have P : Bf s t p F p p ≤ nn t p F := by rw [Bf_c d, Bf_ap]; /-> ⊢ ∑ i ∈ t, ∑ j ∈ s, (I (((an j) p) (((an i) p) F))) (((an j) p) (((an i) p) F)) ≤ nn t p F -/ exact (P_le d.symm a p p).trans (mul_le_of_le_one_left (nn_n ..) h)
  nlinarith
def lc (n : ℕ) (g : ℕ → S) (c : ℕ → ℝ) : S := ∑ m ∈ range n, c m • g m
lemma core (a : F ∈ As s) (b : F ∈ As t) (o : I F F = 1) (n r) (g : ℕ → S) (c f : ℕ → ℝ) (A B : ℕ → ℕ → ℝ) (J Sg C : ℝ) (p : S) (hp : p = lc n g f)
    (h : ip p p ≤ 1) (C0 : 0 ≤ C) (hC : C ≤ 2*J-Sg-2*∑ l ∈ range r, ip (lc n g (B l)) (lc n g (B l))) :
    C*(nn s p F+nn t p F)-∑ l ∈ range r, (nn s (lc n g (A l)) F+nn t (lc n g (A l)) F)-(C+
      ∑ i ∈ range n, ∑ j ∈ range n, |(if i=j then c i else 0)-J*(f i*f j)+∑ l ∈ range r, (A l i*B l j+B l i*A l j)| * (ip (g i) (g i)+ip (g j) (g j))) ≤
    2*∑ i ∈ range n, c i*Bf s t p F (g i) (g i)-Sg*Bf s t p F p p := by
  have pa u := pauli a u; simp only [o, mul_one] at pa
  --> pa : ∀ (u : S), nn s u F ≤ (ip u) u
  have P0 : 0 ≤ Bf s t p F p p := by rw [Bf_ap]; exact sum_nonneg fun i _ => nn_n ..
  have P1 : Bf s t p F p p ≤ 1 := by rw [Bf_ap]; /-> ⊢ ∑ i ∈ s, ∑ j ∈ t, (I (((an j) p) (((an i) p) F))) (((an j) p) (((an i) p) F)) ≤ 1 -/ exact (P_le d b p p).trans (mul_le_one₀ h (nn_n ..) ((pa p).trans h))
  have Q := Qc d a b p h; have L := Bf_le d b p; have L' := Bf_le d.symm a p
  --> Q : nn s p F + nn t p F ≤ (I F) F + ((Bf s t p F) p) p
  --> L : ∀ (u v : S), 2 * |((Bf s t p F) u) v| ≤ nn s u F + (ip v) v * ((Bf s t p F) p) p
  --> L' : ∀ (u v : S), 2 * |((Bf t s p F) u) v| ≤ nn t u F + (ip v) v * ((Bf t s p F) p) p
  simp only [← Bf_c d] at L'; rw [o] at Q
  --> Q : nn s p F + nn t p F ≤ 1 + ((Bf s t p F) p) p
  --> L' : ∀ (u v : S), 2 * |((Bf s t p F) v) u| ≤ nn t u F + (ip v) v * ((Bf s t p F) p) p
  generalize Bf s t p F = W at *
  --> W : Bi;  P0 : 0 ≤ (W p) p;  P1 : (W p) p ≤ 1;  Q : nn s p F + nn t p F ≤ 1 + (W p) p
  --> L : ∀ (u v : S), 2 * |(W u) v| ≤ nn s u F + (ip v) v * (W p) p
  --> L' : ∀ (u v : S), 2 * |(W v) u| ≤ nn t u F + (ip v) v * (W p) p
  --> ⊢ … ≤ 2 * ∑ i ∈ range n, c i * (W (g i)) (g i) - Sg * (W p) p
  have x (e : ℝ) u v : 0 ≤ 2*(e*W u v)+|e| * (ip u u+ip v v) := by
    have : 2*|W u v| ≤ ip u u+ip v v := (L u v).trans (add_le_add (pa u) (mul_le_of_le_one_right (ip_n _) P1))
    grw [← this]; /-> ⊢ 0 ≤ 2 * (e * (W u) v) + |e| * (2 * |(W u) v|) -/ linarith [neg_abs_le (e*W u v), abs_mul e (W u v)]
  have y := sum_nonneg (s := range n) fun i _ => sum_nonneg (s := range n) fun j _ => x ((if i=j then c i else 0)-J*(f i*f j)+∑ l ∈ range r, (A l i*B l j+B l i*A l j)) (g i) (g j)
  --> y : 0 ≤ ∑ i ∈ range n, ∑ i_1 ∈ range n, (2 * (((if i = i_1 then c i else 0) - J * (f i * f i_1) + ∑ l ∈ range r, (A l i * B l i_1 + B l i * A l i_1)) * (W (g i)) (g i_1)) + |(if i = i_1 then c i else 0) - J * (f i * f i_1) + ∑ l ∈ range r, (A l i * B l i_1 + B l i * A l i_1)| * ((ip (g i)) (g i) + (ip (g i_1)) (g i_1)))
  have bl (u v : ℕ → ℝ) : ∑ i ∈ range n, ∑ j ∈ range n, u i*v j*W (g i) (g j) = W (lc n g u) (lc n g v) := by rw [lc,lc,bsum]; /-> ⊢ … = ∑ i ∈ range n, ∑ j ∈ range n, u i * (W (g i)) (g j) * v j -/ simp only [mul_right_comm]
  have E : ∑ i ∈ range n, ∑ j ∈ range n, ((if i=j then c i else 0)-J*(f i*f j)+∑ l ∈ range r, (A l i*B l j+B l i*A l j))*W (g i) (g j) =
      ∑ i ∈ range n, c i*W (g i) (g i)-J*W p p+∑ l ∈ range r, (W (lc n g (A l)) (lc n g (B l))+W (lc n g (B l)) (lc n g (A l))) := by
    simp only [add_mul, sub_mul, sum_mul, sum_add_distrib, sum_sub_distrib, mul_assoc J, ← mul_sum, sum_comm (s := range n) (t := range r), bl, hp]
    --> ⊢ ∑ x ∈ range n, ∑ x_1 ∈ range n, (if x = x_1 then c x else 0) * (W (g x)) (g x_1) - J * (W (lc n g f)) (lc n g f) + (∑ x ∈ range r, (W (lc n g (A x))) (lc n g (B x)) + ∑ x ∈ range r, (W (lc n g (B x))) (lc n g (A x))) = … - J * (W (lc n g f)) (lc n g f) + (∑ x ∈ range r, (W (lc n g (A x))) (lc n g (B x)) + ∑ x ∈ range r, (W (lc n g (B x))) (lc n g (A x)))
    congr 2; /-> ⊢ ∑ x ∈ range n, ∑ x_1 ∈ range n, (if x = x_1 then c x else 0) * (W (g x)) (g x_1) = ∑ i ∈ range n, c i * (W (g i)) (g i) -/ exact sum_congr rfl fun i h => by simp [mem_range.1 h]
  have z u v : 2*(W u v+W v u) ≤ (nn s u F+nn t u F)+2*W p p*ip v v := by linarith [L u v, L' u v, le_abs_self (W u v), le_abs_self (W v u)]
  have w := sum_le_sum (s := range r) fun l _ => z (lc n g (A l)) (lc n g (B l))
  --> w : ∑ i ∈ range r, 2 * ((W (lc n g (A i))) (lc n g (B i)) + (W (lc n g (B i))) (lc n g (A i))) ≤ ∑ i ∈ range r, (nn s (lc n g (A i)) F + nn t (lc n g (A i)) F + 2 * (W p) p * (ip (lc n g (B i))) (lc n g (B i)))
  simp only [sum_add_distrib, ← mul_sum] at y E w ⊢
  --> y : 0 ≤ 2 * ∑ i ∈ range n, ∑ i_1 ∈ range n, (… + (∑ x ∈ range r, A x i * B x i_1 + ∑ x ∈ range r, B x i * A x i_1)) * (W (g i)) (g i_1) + ∑ x ∈ range n, ∑ x_1 ∈ range n, |(if x = x_1 then c x else 0) - J * (f x * f x_1) + (∑ x_2 ∈ range r, A x_2 x * B x_2 x_1 + ∑ x_2 ∈ range r, B x_2 x * A x_2 x_1)| * ((ip (g x)) (g x) + (ip (g x_1)) (g x_1))
  --> E : ∑ x ∈ range n, ∑ x_1 ∈ range n, ((if x = x_1 then c x else 0) - J * (f x * f x_1) + (∑ x_2 ∈ range r, A x_2 x * B x_2 x_1 + ∑ x_2 ∈ range r, B x_2 x * A x_2 x_1)) * (W (g x)) (g x_1) = … + (∑ x ∈ range r, (W (lc n g (A x))) (lc n g (B x)) + ∑ x ∈ range r, (W (lc n g (B x))) (lc n g (A x)))
  --> w : 2 * (∑ x ∈ range r, (W (lc n g (A x))) (lc n g (B x)) + ∑ x ∈ range r, (W (lc n g (B x))) (lc n g (A x))) ≤ ∑ x ∈ range r, nn s (lc n g (A x)) F + ∑ x ∈ range r, nn t (lc n g (A x)) F + 2 * (W p) p * ∑ i ∈ range r, (ip (lc n g (B i))) (lc n g (B i))
  --> ⊢ C * (nn s p F + nn t p F) - (∑ x ∈ range r, nn s (lc n g (A x)) F + ∑ x ∈ range r, nn t (lc n g (A x)) F) - (C + ∑ x ∈ range n, ∑ x_1 ∈ range n, |(if x = x_1 then c x else 0) - J * (f x * f x_1) + (∑ x_2 ∈ range r, A x_2 x * B x_2 x_1 + ∑ x_2 ∈ range r, B x_2 x * A x_2 x_1)| * ((ip (g x)) (g x) + (ip (g x_1)) (g x_1))) ≤ …
  linarith [mul_le_mul_of_nonneg_left Q C0, mul_le_mul_of_nonneg_left hC P0]
def Gem (v : Space × Space → ℝ) (n : ℕ) (g : ℕ → S) (c : ℕ → ℕ → ℝ) (Sg : ℕ → ℝ) := ∀ (f : Space × Space → ℝ), Continuous f → HasCompactSupport f → ∀ y : ℕ → ℝ,
  ∑ k ∈ range 5, (2*∑ m ∈ range n, c k m*((∫ x, g m x.1*g m x.2*f x)*y k)-Sg k*(y k*y k)) ≤ ∫ x, v x*f x*f x
omit d in
lemma vI (F : T) {v : X → ℝ} (h : Continuous v) : IsI (fun x => v x*F x*F x) (∫ x, v x*F x*F x) :=
  isI (Continuous.integrable_of_hasCompactSupport (by fun_prop) F.hasCompactSupport.mul_left)
lemma gem {v n g c Sg} (G : Gem v n g c Sg) (hv : Continuous v) (p : ℕ → S) :
    ∑ k ∈ range 5, (2*∑ m ∈ range n, c k m*Bf s t (p k) F (g m) (g m)-Sg k*Bf s t (p k) F (p k) (p k)) ≤ ∑ i ∈ s, ∑ j ∈ t, ∫ x, v (x i,x j)*F x*F x := by
  have K i j (h : i ≠ j) : ∑ k ∈ range 5, (2*∑ m ∈ range n, c k m*I (an j (g m) (an i (g m) F)) (an j (p k) (an i (p k) F))-Sg k*I (an j (p k) (an i (p k) F)) (an j (p k) (an i (p k) F))) ≤ ∫ x, v (x i,x j)*F x*F x := by
    rw [← sub_nonneg]
    --> ⊢ 0 ≤ (∫ (x : X), v (x i, x j) * F x * F x) - …
    refine ((vI F (by fun_prop)).sub (.sum _ fun k => ((IsI.sum _ fun m => (II _ _).mul _).mul 2).sub ((II _ _).mul _))).s2 h fun x => ?_
    --> x : Fin 36 → Space  ⊢ (long)
    let f (y : Space × Space) := F (update (update x j y.2) i y.1)
    have cf : Continuous f := by simp only [f]; /-> ⊢ Continuous fun y => F (update (update x j y.2) i y.1) -/ fun_prop
    have a : Integrable fun y => v y*f y*f y := Continuous.integrable_of_hasCompactSupport (by fun_prop) (T2 F x h).mul_left
    have e : IsI (fun y : Space × Space => eE.1 y.1*eE.1 y.1*(eE.1 y.2*eE.1 y.2)) 1 := ⟨eI.1.mul_prod eI.1, (integral_prod_mul (fun x => eE.1 x*eE.1 x) fun x => eE.1 x*eE.1 x).trans (by simp [eI.2])⟩
    have b u w : IsI (fun y : Space × Space => an j u (an i u F) (update (update x j y.2) i y.1)*an j w (an i w F) (update (update x j y.2) i y.1)) (c2 i j u u F x*c2 i j w w F x) :=
      (e.mul _).c (fun y => by simp [RR h, c2_u h, h.symm]; ring) (mul_one _)
    simp only [update_self, update_of_ne h.symm]
    exact (sub_nonneg.2 (G f cf (T2 F x h) fun k => c2 i j (p k) (p k) F x)).trans_eq
      ((isI a).sub (.sum (range 5) fun k => ((IsI.sum (range n) fun m => (b (g m) (p k)).mul (c k m)).mul 2).sub ((b (p k) (p k)).mul (Sg k)))).2.symm
  refine le_of_eq_of_le ?_ (sum_le_sum fun i a => sum_le_sum fun j b => K i j (d.forall_ne_finset a b))
  --> ⊢ … = ∑ i ∈ s, ∑ i_1 ∈ t, ∑ k ∈ range 5, (2 * ∑ m ∈ range n, c k m * (I (((an i_1) (g m)) (((an i) (g m)) F))) (((an i_1) (p k)) (((an i) (p k)) F)) - Sg k * (I (((an i_1) (p k)) (((an i) (p k)) F))) (((an i_1) (p k)) (((an i) (p k)) F)))
  simp only [Bf_ap, mul_sum, sum_sub_distrib, sum_comm (s := range _) (t := s), sum_comm (s := range _) (t := t)]
end
def Up : Finset (Fin 36) := {i | i.1 < 18}
def nucs (Zc : ℕ → ℝ) (P : ℕ → Space) := (List.range 10).map fun a => (Zc a,P a)
lemma coul (Zc P) (x : X) : coulomb (nucs Zc P) x = ∑ i, (∑ j ∈ Iio i, 1/‖x i-x j‖-∑ a ∈ range 10, Zc a/‖x i-P a‖) := rfl
lemma tri {n} (f : Fin n → Fin n → ℝ) (h : ∀ i j, f i j = f j i) : ∑ i, ∑ j, f i j = 2*∑ i, ∑ j ∈ Iio i, f i j+∑ i, f i i := …  -- left out, as it's much like another proof
lemma fsl {F : X → ℝ} (h : Differentiable ℝ F) (x i v) : fderiv ℝ F x (Pi.single i v) = fderiv ℝ (fun y => F (update x i y)) (x i) v := by
  have : HasFDerivAt (fun y => F (update x i y)) _ (x i) := (h _).hasFDerivAt.comp (x i) (hasFDerivAt_update x (x i))
  --> this : HasFDerivAt (fun y => F (update x i y)) (fderiv ℝ F (update x i (x i)) ∘SL ContinuousLinearMap.pi (Pi.single i (ContinuousLinearMap.id ℝ Space))) (x i)
  rw [this.fderiv]; simp; congr 1; funext j; /-> j : Fin 36  ⊢ Pi.single i v j = (Pi.single i (ContinuousLinearMap.id ℝ Space) j) v -/ by_cases e : j=i <;> simp [e]
  
end
section
open Numerics (KK)
def gg : Ga := ⟨1,0,0,0,one_pos⟩
lemma dom (F : T) {K : X → ℝ} (h : Integrable fun x => K x*∏ k, gg.s (x k)) : Integrable fun x => K x*F x*F x := by
  have p (x : X) : ∏ k, gg.s (x k) ≠ 0 := (prod_pos fun k _ => by rw [Ga.ap]; exact gf_pos ..).ne'
  have c : Continuous fun x => F x/(∏ k, gg.s (x k))*F x := (Continuous.div (by fun_prop) (by fun_prop) p).mul F.continuous
  obtain ⟨C,b⟩ := c.bounded_above_of_compact_support F.hasCompactSupport.mul_left
  --> C : ℝ;  b : ∀ (x : X), ‖(F x / ∏ k, gg.s (x k)) * F x‖ ≤ C
  exact (h.mul_bdd c.aestronglyMeasurable (.of_forall b)).congr (.of_forall fun x => by have := p x; /-> x : X;  this : ∏ k, gg.s (x k) ≠ 0  ⊢ (fun x => (K x * ∏ k, gg.s (x k)) * ((F x / ∏ k, gg.s (x k)) * F x)) x = (fun x => K x * F x * F x) x -/ field_simp)
lemma dom1 (F : T) (i) {K : Space → ℝ} (h : Integrable fun x => gg.s x/K x) : Integrable fun x => (K (x i))⁻¹*F x*F x := by
  obtain ⟨e,m,he⟩ := sp1 i
  --> e : X ≃ᵐ Space × (Fin 35 → Space);  m : MeasurePreserving (⇑e) volume volume
  --> he : ∀ (x : X), e x = (x i, fun k => x (i.succAbove k))
  exact dom F (((isI h).pr (.pi fun _ => isI gg.s.integrable) m).c (fun x => by rw [he, Fin.prod_univ_succAbove _ i]; ring) rfl).1
lemma dom2 (F : T) {i j} (n : i ≠ j) : Integrable fun x => 1/‖x j-x i‖*F x*F x := by
  obtain ⟨e,t,m,he,-,-,p⟩ := sp2 n
  --> e : X ≃ᵐ (Space × Space) × (Fin 34 → Space);  t : Fin 34 → Fin 36
  --> m : MeasurePreserving (⇑e) volume volume;  he : ∀ (x : X), e x = ((x i, x j), fun k => x (t k))
  --> p : ∀ (f : Fin 36 → ℝ), ∏ k, f k = f i * f j * ∏ k, f (t k)
  exact dom F (((gg.c2 gg).pr (.pi fun _ => isI gg.s.integrable) m).c (fun x => by rw [he, p]; ring) rfl).1
lemma aene (P : ℕ → Space) : ∀ᵐ x : X, (∀ i j, i ≠ j → x i ≠ x j) ∧ ∀ i a, x i ≠ P a := by
  simp only [Filter.eventually_and, ae_all_iff]; refine ⟨fun i j n => ?_, fun i a => Measure.ae_eval_ne _ _ _⟩
  --> i j : Fin 36;  n : i ≠ j  ⊢ ∀ᵐ (a : X), a i ≠ a j
  obtain ⟨e,t,m,he,-⟩ := sp2 n
  --> e : X ≃ᵐ (Space × Space) × (Fin 34 → Space);  t : Fin 34 → Fin 36
  --> m : MeasurePreserving (⇑e) volume volume;  he : ∀ (x : X), e x = ((x i, x j), fun k => x (t k))
  have : ∀ᵐ p : Space × Space, p.1 ≠ p.2 := (Measure.ae_prod_iff_ae_ae (measurableSet_eq_fun measurable_fst measurable_snd).compl).2 (.of_forall fun x => (volume.ae_ne x).mono fun _ => Ne.symm)
  simpa [he] using m.quasiMeasurePreserving.ae (Measure.quasiMeasurePreserving_fst.ae this)
def Rl (f : X → Fin 36 → S) (v : ℝ) (q : S → ℝ) := ∃ (G : Fin 36 → X → ℝ) (w : Fin 36 → ℝ), ∑ i, w i = v ∧ (∀ i, IsI (G i) (w i)) ∧ ∀ i x, IsI (fun y => G i (update x i y)) (q (f x i))
lemma Rl.add {f u v p q} : Rl f u p → Rl f v q → Rl f (u+v) fun g => p g+q g
  | ⟨_,_,a,b,c⟩, ⟨_,_,d,e,h⟩ => ⟨_,_,by rw [sum_add_distrib,a,d],fun i => (b i).add (e i),fun i x => (c i x).add (h i x)⟩
lemma Rl.mul {f u p} (h : Rl f u p) (r : ℝ) : Rl f (r*u) fun g => r*p g := by
  obtain ⟨_,_,a,b,c⟩ := h; /-> w✝¹ : Fin 36 → X → ℝ;  w✝ : Fin 36 → ℝ;  a : ∑ i, w✝ i = u;  b : ∀ (i : Fin 36), IsI (w✝¹ i) (w✝ i);  c : ∀ (i : Fin 36) (x : Fin 36 → Space), IsI (fun y => w✝¹ i (update x i y)) (p (f x i)) -/ exact ⟨_,_,by rw [← mul_sum,a],fun i => (b i).mul r,fun i x => (c i x).mul r⟩
lemma Rl.sub {f u v p q} (a : Rl f u p) (b : Rl f v q) : Rl f (u-v) fun g => p g-q g := by simpa [sub_eq_add_neg] using a.add (b.mul (-1))
lemma Rl.sum {f} (n) {u : ℕ → ℝ} {p : ℕ → S → ℝ} (h : ∀ i, Rl f (u i) (p i)) : Rl f (∑ i ∈ range n, u i) fun g => ∑ i ∈ range n, p i g := by
  induction n with
  --> ⊢ Rl f (∑ i ∈ range 0, u i) fun g => ∑ i ∈ range 0, p i g
  | zero => simpa using (h 0).mul 0
  --> ih : Rl f (∑ i ∈ range n, u i) fun g => ∑ i ∈ range n, p i g
  --> ⊢ Rl f (∑ i ∈ range (n + 1), u i) fun g => ∑ i ∈ range (n + 1), p i g
  | succ n ih => simpa only [sum_range_succ] using ih.add (h n)
lemma Rl.le {f u v p q} (a : Rl f u p) (b : Rl f v q) (h : ∀ x i, p (f x i) ≤ q (f x i)) : u ≤ v := by
  obtain ⟨_,_,a,b,c⟩ := b.sub a
  --> w✝¹ : Fin 36 → X → ℝ;  w✝ : Fin 36 → ℝ;  a : ∑ i, w✝ i = v - u
  --> b : ∀ (i : Fin 36), IsI (w✝¹ i) (w✝ i)
  --> c : ∀ (i : Fin 36) (x : Fin 36 → Space), IsI (fun y => w✝¹ i (update x i y)) ((fun g => q g - p g) (f x i))
  rw [← sub_nonneg, ← a]; /-> ⊢ 0 ≤ ∑ i, w✝ i -/ exact sum_nonneg fun i _ => (b i).s1 i fun x => (sub_nonneg.2 (h x i)).trans_eq (c i x).2.symm
def N2 (u : S) (F : T) := nn Up u F+nn Upᶜ u F
lemma lower (Zc : ℕ → ℝ) (P : ℕ → Space) (V : S) (v : Space × Space → ℝ) (hv : Continuous v) (ep : ℕ → ℝ) (he : ∀ a, 0 ≤ ep a) (c0 c1 mu : ℝ) (n m) (sg : ℕ → ℝ) (A B : ℕ → S)
    (pw : ∀ x : X, (∀ i j, i ≠ j → x i ≠ x j) → (∀ i a, x i ≠ P a) →
      c0+∑ i, V (x i)-∑ a ∈ range 10, ep a*∑ i, (‖x i-P a‖^2)⁻¹+∑ i ∈ Up, ∑ j ∈ Upᶜ, v (x i,x j) ≤ coulomb (nucs Zc P) x)
    (two : ∀ F, F ∈ As Up → F ∈ As Upᶜ → I F F = 1 → ∑ l ∈ range n, sg l*N2 (A l) F-c1 ≤ ∑ i ∈ Up, ∑ j ∈ Upᶜ, ∫ x, v (x i,x j)*F x*F x)
    (one : ∀ f, mu*ip f f ≤ (1/2-4*∑ a ∈ range 10, ep a)*dd f f+ip (ml V f) f+∑ l ∈ range n, sg l*(ip (A l) f*ip (A l) f)+∑ l ∈ range m, ip (B l) f*ip (B l) f)
    (ψ) (h : (molecule 36 18 (nucs Zc P)).IsState ψ) :
    c0-c1+36*mu-2*∑ l ∈ range m, ip (B l) (B l)+nuclearRepulsion (nucs Zc P) ≤ (molecule 36 18 (nucs Zc P)).energy ψ := by
  obtain ⟨F,rfl⟩ : ∃ F : T, ⇑F = ψ := ⟨⟨⟨ψ,h.1.continuous⟩,h.2.1⟩,rfl⟩
  --> ⊢ … ≤ (molecule 36 18 (nucs Zc P)).energy ⇑F
  obtain ⟨sm,cs,pa,no⟩ := h
  --> sm : ContDiff ℝ ↑⊤ ⇑F;  cs : HasCompactSupport ⇑F;  pa : (molecule 36 18 (nucs Zc P)).Allowed ⇑F
  --> no : ∫ (x : Fin 36 → Space), F x ^ 2 = 1
  have o : I F F = 1 := by rw [← no, ← (II F F).2]; /-> ⊢ ∫ (x : X), (fun x => F x * F x) x = ∫ (x : Fin 36 → Space), F x ^ 2 -/ simp only [sq]
  have a : F ∈ As Up := fun i p j q n => pa i j n (by simp [Up] at p q; /-> two : ∀ F ∈ As Up, F ∈ As Upᶜ → (I F) F = 1 → ∑ l ∈ range n✝, sg l * N2 (A l) F - c1 ≤ …;  one : ∀ (f : S), mu * (ip f) f ≤ … + ∑ l ∈ range n✝, … + …;  i j : Fin 36;  n : i ≠ j;  p : ↑i < 18;  q : ↑j < 18  ⊢ ↑i < 18 ↔ ↑j < 18 -/ omega)
  have b : F ∈ As Upᶜ := fun i p j q n => pa i j n (by simp [Up] at p q; /-> two : ∀ F ∈ As Up, F ∈ As Upᶜ → (I F) F = 1 → ∑ l ∈ range n✝, sg l * N2 (A l) F - c1 ≤ …;  one : ∀ (f : S), mu * (ip f) f ≤ … + ∑ l ∈ range n✝, … + …;  i j : Fin 36;  n : i ≠ j;  p : 18 ≤ ↑i;  q : 18 ≤ ↑j  ⊢ ↑i < 18 ↔ ↑j < 18 -/ omega)
  let f x i : S := (T1 F x i).toSchwartzMap (sm.comp (contDiff_update _ x i))
  have fa x i y : f x i y = F (update x i y) := rfl
  let G (i k) : T := ⟨⟨fun x => fderiv ℝ F x (Pi.single i (EuclideanSpace.single k 1)), (sm.continuous_fderiv (by simp)).clm_apply continuous_const⟩, cs.fderiv_apply ℝ _⟩
  have Ge i k x : G i k x = fderiv ℝ F x (Pi.single i (EuclideanSpace.single k 1)) := rfl
  have iK i := IsI.sum univ fun k => II (G i k) (G i k)
  --> iK : ∀ (i : Fin 36), IsI (fun x => ∑ i_1, (G i i_1) x * (G i i_1) x) (∑ i_1, (I (G i i_1)) (G i i_1))
  have iV i := vI F (v := fun x => V (x i)) (by fun_prop)
  --> iV : ∀ (i : Fin 36), IsI (fun x => V (x i) * F x * F x) (∫ (x : X), V (x i) * F x * F x)
  have iH a i := isI (dom1 F i (isq gg.s (P a)))
  --> iH : ∀ (a : ℕ) (i : Fin 36), IsI (fun x => (‖x i - P a‖ ^ 2)⁻¹ * F x * F x) (∫ (x : X), (‖x i - P a‖ ^ 2)⁻¹ * F x * F x)
  have rK : Rl f _ fun g => dd g g := ⟨_,_,rfl,iK,fun i x => (IsI.sum univ fun k => ipI _ _).c (fun y => by
    --> i : Fin 36;  x : Fin 36 → Space;  y : Space
    --> ⊢ ∑ i_1, ((D i_1) (f x i)) y * ((D i_1) (f x i)) y = ∑ i_1, (G i i_1) (update x i y) * (G i i_1) (update x i y)
    simp only [Ge, fsl (sm.differentiable (by simp)), update_idem, update_self]; rfl) (dd_ap _ _).symm⟩
  --> rK : Rl f (∑ i, ∑ i_1, (I (G i i_1)) (G i i_1)) fun g => (dd g) g
  have rV : Rl f _ fun g => ip (ml V g) g := ⟨_,_,rfl,iV,fun i x => (ipI _ _).c (by simp [fa]) rfl⟩
  --> rV : Rl f (∑ i, ∫ (x : X), V (x i) * F x * F x) fun g => (ip ((ml V) g)) g
  have rH a : Rl f _ fun g => ∫ x, g x*g x/‖x-P a‖^2 := ⟨_,_,rfl,iH a,fun i x => (isI (isq (ml (f x i) (f x i)) (P a))).c (fun y => by simp [fa]; ring) rfl⟩
  --> rH : ∀ (a : ℕ), Rl f (∑ i, ∫ (x : X), (‖x i - P a‖ ^ 2)⁻¹ * F x * F x) fun g => ∫ (x : Space), g x * g x / ‖x - P a‖ ^ 2
  have r1 : Rl f 36 fun g => ip g g := ⟨_,_,by simp [o],fun _ => II F F,fun i x => ipI (f x i) (f x i)⟩
  have rN u : Rl f (N2 u F) fun g => ip u g*ip u g := ⟨_,_,(sum_add_sum_compl Up _).symm,fun i => II (an i u F) (an i u F),fun i x => anI ..⟩
  have E1 := (r1.mul mu).le ((((rK.mul _).add rV).add (.sum n fun l => (rN (A l)).mul (sg l))).add (.sum m fun l => rN (B l))) fun x i => one _
  --> E1 : mu * 36 ≤ ((1 / 2 - 4 * ∑ a ∈ range 10, ep a) * ∑ i, ∑ i_1, (I (G i i_1)) (G i i_1) + ∑ i, ∫ (x : X), V (x i) * F x * F x) + ∑ i ∈ range n, sg i * N2 (A i) F + ∑ i ∈ range m, N2 (B i) F
  have E2 := sum_le_sum (s := range 10) fun a _ => mul_le_mul_of_nonneg_left ((rH a).le (rK.mul 4) fun x i => hardy _ (T1 F x i) _) (he a)
  --> E2 : ∑ i ∈ range 10, ep i * ∑ i_1, ∫ (x : X), (‖x i_1 - P i‖ ^ 2)⁻¹ * F x * F x ≤ ∑ i ∈ range 10, ep i * (4 * ∑ i, ∑ i_1, (I (G i i_1)) (G i i_1))
  have E3 : ∑ l ∈ range m, N2 (B l) F ≤ 2*∑ l ∈ range m, ip (B l) (B l) := by
    rw [mul_sum]; /-> ⊢ ∑ l ∈ range m, N2 (B l) F ≤ ∑ i ∈ range m, 2 * (ip (B i)) (B i) -/ exact sum_le_sum fun l _ => (add_le_add (pauli a _) (pauli b _)).trans_eq (by rw [o]; /-> l : ℕ;  x✝ : l ∈ range m  ⊢ (ip (B l)) (B l) * 1 + (ip (B l)) (B l) * 1 = 2 * (ip (B l)) (B l) -/ ring)
  have iC : Integrable fun x => coulomb (nucs Zc P) x*F x*F x :=
    ((IsI.sum univ fun i => (IsI.sum' (Iio i) fun j h => isI (dom2 F (mem_Iio.1 h).ne)).sub (.sum (range 10) fun a => (isI (dom1 F i (gg.c1 (P a)).1)).mul (Zc a))).c
      (fun x => by simp only [coul, sum_mul, sub_mul, div_eq_mul_inv, mul_assoc]) rfl).1
  have L := ((((II F F).mul c0).add (.sum univ iV)).sub (.sum (range 10) fun a => (IsI.sum univ (iH a)).mul (ep a))).add
    (.sum Up fun i => .sum Upᶜ fun j => vI F (v := fun x => v (x i,x j)) (by fun_prop))
  --> L : IsI (fun x => c0 * (F x * F x) + ∑ i, V (x i) * F x * F x - ∑ i ∈ range 10, ep i * ∑ i_1, (‖x i_1 - P i‖ ^ 2)⁻¹ * F x * F x + ∑ i ∈ Up, ∑ i_1 ∈ Upᶜ, v (x i, x i_1) * F x * F x) (((c0 * (I F) F + ∑ i, ∫ (x : X), V (x i) * F x * F x) - ∑ i ∈ range 10, ep i * ∑ i_1, ∫ (x : X), (‖x i_1 - P i‖ ^ 2)⁻¹ * F x * F x) + ∑ i ∈ Up, ∑ i_1 ∈ Upᶜ, ∫ (x : X), v (x i, x i_1) * F x * F x)
  have E4 := integral_mono_ae L.1 iC ((aene P).mono fun x h => by
    --> x : X;  h : (∀ (i j : Fin 36), i ≠ j → x i ≠ x j) ∧ ∀ (i : Fin 36) (a : ℕ), x i ≠ P a
    --> ⊢ (fun x => c0 * (F x * F x) + ∑ i, V (x i) * F x * F x - ∑ i ∈ range 10, ep i * ∑ i_1, (‖x i_1 - P i‖ ^ 2)⁻¹ * F x * F x + ∑ i ∈ Up, ∑ i_1 ∈ Upᶜ, v (x i, x i_1) * F x * F x) x ≤ (fun x => coulomb (nucs Zc P) x * F x * F x) x
    simpa only [add_mul, sub_mul, sum_mul, mul_assoc] using mul_le_mul_of_nonneg_right (pw x h.1 h.2) (mul_self_nonneg (F x)))
  --> E4 : ∫ (x : X), c0 * (F x * F x) + ∑ i, V (x i) * F x * F x - ∑ i ∈ range 10, ep i * ∑ i_1, (‖x i_1 - P i‖ ^ 2)⁻¹ * F x * F x + ∑ i ∈ Up, ∑ i_1 ∈ Upᶜ, v (x i, x i_1) * F x * F x ≤ ∫ (x : X), coulomb (nucs Zc P) x * F x * F x
  have E5 : (molecule 36 18 (nucs Zc P)).energy F = _ := (((((IsI.sum univ iK).mul (1/2)).add (isI iC)).add ((II F F).mul (nuclearRepulsion (nucs Zc P)))).c
    (fun x => by simp only [kinetic, molecule, ← sum_div, Ge, sq]; ring) rfl).2
  --> E5 : (molecule 36 18 (nucs Zc P)).energy ⇑F = (1 / 2 * ∑ i, ∑ i_1, (I (G i i_1)) (G i i_1) + ∫ (x : X), coulomb (nucs Zc P) x * F x * F x) + nuclearRepulsion (nucs Zc P) * (I F) F
  rw [L.2, o] at E4; rw [E5, o]; rw [← sum_mul] at E2
  --> E2 : … ≤ (∑ i ∈ range 10, ep i) * …
  --> E4 : ((c0 * 1 + ∑ i, ∫ (x : X), V (x i) * F x * F x) - ∑ i ∈ range 10, ep i * ∑ i_1, ∫ (x : X), (‖x i_1 - P i‖ ^ 2)⁻¹ * F x * F x) + ∑ i ∈ Up, ∑ i_1 ∈ Upᶜ, ∫ (x : X), v (x i, x i_1) * F x * F x ≤ …
  --> ⊢ … ≤ (1 / 2 * ∑ i, ∑ i_1, (I (G i i_1)) (G i i_1) + ∫ (x : X), coulomb (nucs Zc P) x * F x * F x) + nuclearRepulsion (nucs Zc P) * 1
  linarith [two F a b o]

lemma mkGem (v : ℝ → ℝ) (hv : Continuous v) (n r) (g : ℕ → Ga) (c : ℕ → ℕ → ℝ) (Sg w t : ℕ → ℝ)
    (h : ∀ s, 0 ≤ s → 0 ≤ v s ∧ 1 ≤ v s*∑ l ∈ range r, w l*exp (-(t l*s)))
    (ok : ∀ m < n, (∀ k < 5, c k m = 0) ∨ ∀ l < r, 0 < (g m).a+t l)
    (H : Numerics.psd 5 fun k k' => (if k=k' then Sg k else 0)-∑ i ∈ range n, ∑ j ∈ range n,
      if c k i=0 ∨ c k' j=0 then 0 else c k i*c k' j*(g i).k (g j)^2*∑ l ∈ range r, w l*((g i).m (g j)).w ((g i).m (g j)) (t l)) :
    Gem (fun x => v (‖x.2-x.1‖^2)) n (fun m => (g m).s) c Sg := by
  intro f cf cs y
  --> f : Space × Space → ℝ;  cf : Continuous f;  cs : HasCompactSupport f;  y : ℕ → ℝ
  --> ⊢ ∑ k ∈ range 5, (2 * ∑ m ∈ range n, c k m * ((∫ (x : Space × Space), ((fun m => (g m).s) m) x.1 * ((fun m => (g m).s) m) x.2 * f x) * y k) - Sg k * (y k * y k)) ≤ ∫ (x : Space × Space), (fun x => v (‖x.2 - x.1‖ ^ 2)) x * f x * f x
  let W (x : Space × Space) := ∑ l ∈ range r, w l*exp (-(t l*‖x.2-x.1‖^2))
  let u k m (x : Space × Space) := c k m*((g m).s x.1*(g m).s x.2)
  have a k (hk : k ∈ range 5) k' (hk' : k' ∈ range 5) i (hi : i ∈ range n) j (hj : j ∈ range n) : IsI (fun x => u k i x*u k' j x*W x)
      (if c k i=0 ∨ c k' j=0 then 0 else c k i*c k' j*(g i).k (g j)^2*∑ l ∈ range r, w l*((g i).m (g j)).w ((g i).m (g j)) (t l)) := by
    rw [mem_range] at *
    --> hk : k < 5;  hk' : k' < 5;  hi : i < n;  hj : j < n
    split_ifs with z
    --> z : c k i = 0 ∨ c k' j = 0  ⊢ IsI (fun x => u k i x * u k' j x * W x) 0
    · rcases z with z|z <;> simp [IsI,u,z]
    --> z : ¬(c k i = 0 ∨ c k' j = 0)
    --> ⊢ IsI (fun x => u k i x * u k' j x * W x) (c k i * c k' j * (g i).k (g j) ^ 2 * …)
    have p l (hl : l ∈ range r) : 0 < (g i).a+(g j).a+2*t l := by
      linarith [(ok i hi).resolve_left (fun h => z (.inl (h k hk))) l (mem_range.1 hl), (ok j hj).resolve_left (fun h => z (.inr (h k' hk'))) l (mem_range.1 hl)]
    refine ((IsI.sum' _ fun l h => (Ga.wI ((g i).m (g j)) ((g i).m (g j)) _ (p l h) (p l h)).mul (w l)).mul _).c (fun x => ?_) rfl
    --> x : Space × Space
    --> ⊢ c k i * c k' j * (g i).k (g j) ^ 2 * ∑ i_1 ∈ range r, w i_1 * (((g i).m (g j)).s x.1 * (((g i).m (g j)).s x.2 * rexp (-(t i_1 * ‖x.2 - x.1‖ ^ 2)))) = u k i x * u k' j x * W x
    simp only [u,W,mul_sum]; refine sum_congr rfl fun l _ => ?_
    --> l : ℕ;  x✝ : l ∈ range r
    --> ⊢ c k i * c k' j * (g i).k (g j) ^ 2 * (w l * (((g i).m (g j)).s x.1 * (((g i).m (g j)).s x.2 * rexp (-(t l * ‖x.2 - x.1‖ ^ 2))))) = c k i * ((g i).s x.1 * (g i).s x.2) * (c k' j * ((g j).s x.1 * (g j).s x.2)) * (w l * rexp (-(t l * ‖x.2 - x.1‖ ^ 2)))
    linear_combination -(c k i*c k' j*w l*exp (-(t l*‖x.2-x.1‖^2)))*congrArg₂ (·*·) ((g i).mul (g j) x.1) ((g i).mul (g j) x.2)
  have b := IsI.sum' _ fun k hk => (IsI.sum' _ fun k' hk' => (IsI.sum' _ fun i hi => IsI.sum' _ fun j hj => a k hk k' hk' i hi j hj).mul (y k*y k'))
  --> b : IsI (fun x => ∑ i ∈ range 5, ∑ i_1 ∈ range 5, y i * y i_1 * ∑ i_2 ∈ range n, ∑ i_3 ∈ range n, u i i_2 x * u i_1 i_3 x * W x) (∑ i ∈ range 5, ∑ i_1 ∈ range 5, y i * y i_1 * ∑ i_2 ∈ range n, ∑ i_3 ∈ range n, if c i i_2 = 0 ∨ c i_1 i_3 = 0 then 0 else c i i_2 * c i_1 i_3 * (g i_2).k (g i_3) ^ 2 * ∑ l ∈ range r, w l * ((g i_2).m (g i_3)).w ((g i_2).m (g i_3)) (t l))
  have i (q : Space × Space → ℝ) (h : Continuous q) : IsI (fun x => q x*f x) _ := isI ((h.mul cf).integrable_of_hasCompactSupport cs.mul_left)
  --> i : ∀ (q : Space × Space → ℝ), Continuous q → IsI (fun x => q x * f x) (∫ (x : Space × Space), q x * f x)
  have L := ((IsI.sum (range 5) fun k => (IsI.sum (range n) fun m => (i (fun x => (g m).s x.1*(g m).s x.2) (by fun_prop)).mul (c k m)).mul (y k)).mul 2).le
    (b.add (i (fun x => v (‖x.2-x.1‖^2)*f x) (by fun_prop))) fun x => by
      --> x : Space × Space
      --> ⊢ 2 * ∑ i ∈ range 5, y i * ∑ i_1 ∈ range n, c i i_1 * ((g i_1).s x.1 * (g i_1).s x.2 * f x) ≤ ∑ i ∈ range 5, ∑ i_1 ∈ range 5, y i * y i_1 * ∑ i_2 ∈ range n, ∑ i_3 ∈ range n, u i i_2 x * u i_1 i_3 x * W x + v (‖x.2 - x.1‖ ^ 2) * f x * f x
      have K (z : ℝ) : 2*(z*f x) ≤ z*z*W x+v (‖x.2-x.1‖^2)*f x*f x := by
        obtain ⟨p,q⟩ := h _ (sq_nonneg ‖x.2-x.1‖)
        --> p : 0 ≤ v (‖x.2 - x.1‖ ^ 2)
        --> q : 1 ≤ v (‖x.2 - x.1‖ ^ 2) * ∑ l ∈ range r, w l * rexp (-(t l * ‖x.2 - x.1‖ ^ 2))
        change 1 ≤ _*W x at q; generalize v _ = e at *
        --> e : ℝ;  p : 0 ≤ e;  q : 1 ≤ e * W x  ⊢ 2 * (z * f x) ≤ z * z * W x + e * f x * f x
        exact le_of_mul_le_mul_left (a := e) (by linarith [sq_nonneg (e*f x-z), mul_le_mul_of_nonneg_left q (sq_nonneg z)]) (p.lt_of_ne (by rintro rfl; /-> p : 0 ≤ 0;  q : 1 ≤ 0 * W x  ⊢ False -/ linarith))
      have := K (∑ k ∈ range 5, y k*∑ m ∈ range n, u k m x)
      --> this : 2 * ((∑ k ∈ range 5, y k * ∑ m ∈ range n, u k m x) * f x) ≤ ((∑ k ∈ range 5, y k * ∑ m ∈ range n, u k m x) * ∑ k ∈ range 5, y k * ∑ m ∈ range n, u k m x) * W x + v (‖x.2 - x.1‖ ^ 2) * f x * f x
      rw [sum_mul_sum] at this; simp only [mul_mul_mul_comm (y _), sum_mul_sum] at this
      --> this : … ≤ (∑ x_1 ∈ range 5, ∑ x_2 ∈ range 5, y x_1 * y x_2 * ∑ i ∈ range n, ∑ j ∈ range n, u x_1 i x * u x_2 j x) * W x + v (‖x.2 - x.1‖ ^ 2) * f x * f x
      simpa only [sum_mul, mul_assoc, u] using this
  --> L : 2 * ∑ i ∈ range 5, y i * ∑ i_1 ∈ range n, c i i_1 * ∫ (x : Space × Space), (g i_1).s x.1 * (g i_1).s x.2 * f x ≤ (∑ i ∈ range 5, ∑ i_1 ∈ range 5, y i * y i_1 * ∑ i_2 ∈ range n, ∑ i_3 ∈ range n, if c i i_2 = 0 ∨ c i_1 i_3 = 0 then 0 else c i i_2 * c i_1 i_3 * (g i_2).k (g i_3) ^ 2 * ∑ l ∈ range r, w l * ((g i_2).m (g i_3)).w ((g i_2).m (g i_3)) (t l)) + ∫ (x : Space × Space), v (‖x.2 - x.1‖ ^ 2) * f x * f x
  have Q := psd_d H y
  --> Q : ∑ i ∈ range 5, ∑ j ∈ range 5, (y i * ∑ i_1 ∈ range n, ∑ j_1 ∈ range n, if c i i_1 = 0 ∨ c j j_1 = 0 then 0 else c i i_1 * c j j_1 * (g i_1).k (g j_1) ^ 2 * ∑ l ∈ range r, w l * ((g i_1).m (g j_1)).w ((g i_1).m (g j_1)) (t l)) * y j ≤ ∑ i ∈ range 5, Sg i * y i ^ 2
  simp only [mul_right_comm (y _) (∑ i ∈ range n, _) (y _), sq (y _)] at Q
  --> Q : (∑ x ∈ range 5, ∑ x_1 ∈ range 5, y x * y x_1 * ∑ i ∈ range n, ∑ j ∈ range n, if c x i = 0 ∨ c x_1 j = 0 then 0 else c x i * c x_1 j * (g i).k (g j) ^ 2 * ∑ l ∈ range r, w l * ((g i).m (g j)).w ((g i).m (g j)) (t l)) ≤ ∑ x ∈ range 5, Sg x * (y x * y x)
  simp only [sum_sub_distrib, ← mul_sum, mul_comm (∫ _, _) (y _), mul_left_comm (c _ _) (y _)]
  --> ⊢ (2 * ∑ i ∈ range 5, y i * ∑ i_1 ∈ range n, c i i_1 * ∫ (x : Space × Space), (g i_1).s x.1 * (g i_1).s x.2 * f x) - ∑ x ∈ range 5, Sg x * (y x * y x) ≤ ∫ (x : Space × Space), v (‖x.2 - x.1‖ ^ 2) * f x * f x
  exact sub_le_iff_le_add'.2 (L.trans (add_le_add Q le_rfl))

lemma mkpw (Zc : ℕ → ℝ) (hZ : ∀ a, 0 ≤ Zc a) (P : ℕ → Space) (V : S) (v : ℝ → ℝ) (L nq : ℕ) (m : ℕ → ℝ) (sl q sq' : ℕ → ℕ → ℝ) (v0 de c : ℝ)
    (p0 : 0 < v0) (p1 : ∀ l i, 0 < sl l i) (p2 : ∀ a i, 0 < sq' a i) (hv : ∀ s, 0 ≤ s → 0 ≤ v s)
    (h1 : ∀ l < L, ∀ k < l+1, ∀ s, 0 ≤ s → ∑ i ∈ range 3, ∑ j ∈ range 3, m i*m j*KK (sl l i+sl k j) s+v s ≤ de+KK v0 s)
    (h2 : ∀ x, ∃ l < L, c+V x+(∑ i ∈ range 3, ∑ j ∈ range 3, m i*m j*KK (sl l i+sl l j) 0)/2 ≤
      ∑ a ∈ range 10, (∑ b ∈ range nq, ∑ i ∈ range 3, m i*q a b*KK (sl l i+sq' a b) (‖x-P a‖^2)-Zc a*KK v0 (‖x-P a‖^2)))
    (x : X) (n1 : ∀ i j, i ≠ j → x i ≠ x j) (n2 : ∀ i a, x i ≠ P a) :
    36*c-630*de-(∑ a ∈ range 10, ∑ b ∈ range nq, ∑ a' ∈ range 10, ∑ b' ∈ range nq, q a b*q a' b'*KK (sq' a b+sq' a' b') (‖P a-P a'‖^2))/2
      +∑ i, V (x i)-∑ a ∈ range 10, Zc a*(2/√π*√v0)*∑ i, (‖x i-P a‖^2)⁻¹+∑ i ∈ Up, ∑ j ∈ Upᶜ, v (‖x j-x i‖^2) ≤ coulomb (nucs Zc P) x := by
  choose l hl h using fun i => h2 (x i)
  --> l : Fin 36 → ℕ;  hl : ∀ (i : Fin 36), l i < L
  --> h : ∀ (i : Fin 36), c + V (x i) + (∑ i_1 ∈ range 3, ∑ j ∈ range 3, m i_1 * m j * KK (sl (l i) i_1 + sl (l i) j) 0) / 2 ≤ ∑ a ∈ range 10, (∑ b ∈ range nq, ∑ i_1 ∈ range 3, m i_1 * q a b * KK (sl (l i) i_1 + sq' a b) (‖x i - P a‖ ^ 2) - Zc a * KK v0 (‖x i - P a‖ ^ 2))
  let W (e f : Fin 36) := ∑ i ∈ range 3, ∑ j ∈ range 3, m i*m j*KK (sl (l e) i+sl (l f) j) (‖x e-x f‖^2)
  have sy e f : W e f = W f e := by simp only [W]; rw [sum_comm]; /-> ⊢ ∑ y ∈ range 3, ∑ x_1 ∈ range 3, m x_1 * m y * KK (sl (l e) x_1 + sl (l f) y) (‖x e - x f‖ ^ 2) = ∑ i ∈ range 3, ∑ j ∈ range 3, m i * m j * KK (sl (l f) i + sl (l e) j) (‖x f - x e‖ ^ 2) -/ simp only [norm_sub_rev (x e), add_comm (sl (l e) _), mul_comm (m _) (m _)]
  have K := Kpsd ((univ ×ˢ range 3).disjSum (range 10 ×ˢ range nq)) (Sum.elim (fun i : Fin 36 × ℕ => m i.2) fun a => -q a.1 a.2)
    (Sum.elim (fun i => sl (l i.1) i.2) fun a => sq' a.1 a.2) (Sum.elim (fun i => x i.1) fun a => P a.1) (by rintro (i|i); /-> i : Fin 36 × ℕ  ⊢ 0 < Sum.elim (fun i => sl (l i.1) i.2) (fun a => sq' a.1 a.2) (Sum.inl i) -/ exacts [p1 _ _, p2 _ _])
  simp only [sum_disjSum, Sum.elim_inl, Sum.elim_inr, sum_add_distrib] at K
  rw [sum_comm (s := range 10 ×ˢ range nq) (t := univ ×ˢ range 3)] at K
  simp only [sum_product, neg_mul, mul_neg, neg_neg, sum_neg_distrib, mul_comm (q _ _) (m _), add_comm (sq' _ _) (sl _ _), norm_sub_rev (P _) (x _),
    sum_comm (s := range 3) (t := (univ : Finset (Fin 36))), sum_comm (s := range 3) (t := range 10), sum_comm (s := range 3) (t := range nq)] at K
  have A : ∑ i, ∑ j ∈ Iio i, (W i j+v (‖x i-x j‖^2)) ≤ ∑ i, ∑ j ∈ Iio i, (de+1/‖x i-x j‖) := by
    refine sum_le_sum fun i _ => sum_le_sum fun j hj => ?_
    --> i : Fin 36;  x✝ : i ∈ univ;  j : Fin 36;  hj : j ∈ Iio i
    --> ⊢ W i j + v (‖x i - x j‖ ^ 2) ≤ de + 1 / ‖x i - x j‖
    grw [← (Ktail p0 (norm_sub_pos_iff.2 (n1 i j (mem_Iio.1 hj).ne'))).1]
    --> ⊢ W i j + v (‖x i - x j‖ ^ 2) ≤ de + KK v0 (‖x i - x j‖ ^ 2)
    rcases le_total (l j) (l i) with o|o
    --> o : l j ≤ l i
    · exact h1 _ (hl i) _ (by omega) _ (sq_nonneg _)
    --> o : l i ≤ l j
    · rw [sy, norm_sub_rev]; /-> ⊢ W j i + v (‖x j - x i‖ ^ 2) ≤ de + KK v0 (‖x j - x i‖ ^ 2) -/ exact h1 _ (hl j) _ (by omega) _ (sq_nonneg _)
  have B : ∑ i ∈ Up, ∑ j ∈ Upᶜ, v (‖x j-x i‖^2) ≤ ∑ i, ∑ j ∈ Iio i, v (‖x i-x j‖^2) := by
    rw [sum_comm]; refine (sum_le_sum fun i a => sum_le_sum_of_subset_of_nonneg (t := Iio i) (fun j b => ?_) fun _ _ _ => hv _ (sq_nonneg _)).trans (sum_le_univ_sum_of_nonneg fun _ => sum_nonneg fun _ _ => hv _ (sq_nonneg _))
    --> i : Fin 36;  a : i ∈ Upᶜ;  j : Fin 36;  b : j ∈ Up  ⊢ j ∈ Iio i
    simp [Up] at a b ⊢; /-> a : 18 ≤ ↑i;  b : ↑j < 18  ⊢ j < i -/ omega
  have C : ∑ i, ∑ a ∈ range 10, Zc a/‖x i-P a‖ ≤ ∑ i, ∑ a ∈ range 10, Zc a*KK v0 (‖x i-P a‖^2)+∑ a ∈ range 10, Zc a*(2/√π*√v0)*∑ i, (‖x i-P a‖^2)⁻¹ := by
    simp only [mul_sum]; rw [sum_comm (s := range 10)]; simp only [← sum_add_distrib]
    --> ⊢ … ≤ ∑ x_1, ∑ x_2 ∈ range 10, (Zc x_2 * KK v0 (‖x x_1 - P x_2‖ ^ 2) + Zc x_2 * (2 / √π * √v0) * (‖x x_1 - P x_2‖ ^ 2)⁻¹)
    exact sum_le_sum fun i _ => sum_le_sum fun a _ => by linear_combination mul_le_mul_of_nonneg_left (Ktail p0 (norm_sub_pos_iff.2 (n2 i a))).2 (hZ a)
  have E := sum_le_sum (s := univ) fun i _ => h i
  --> E : ∑ i, (c + V (x i) + (∑ i_1 ∈ range 3, ∑ j ∈ range 3, m i_1 * m j * KK (sl (l i) i_1 + sl (l i) j) 0) / 2) ≤ ∑ i, ∑ a ∈ range 10, (∑ b ∈ range nq, ∑ i_1 ∈ range 3, m i_1 * q a b * KK (sl (l i) i_1 + sq' a b) (‖x i - P a‖ ^ 2) - Zc a * KK v0 (‖x i - P a‖ ^ 2))
  have d : ∑ i : Fin 36, ∑ j ∈ Iio i, de = 630*de := by have := tri (n := 36) (fun _ _ => de) (by simp); simp only [Fin.sum_const, nsmul_eq_mul] at this; push_cast at this; /-> this : 36 * (36 * de) = 2 * ∑ i, ∑ j < i, de + 36 * de -/ linarith
  have t := tri W sy
  --> t : ∑ i, ∑ j, W i j = 2 * ∑ i, ∑ j < i, W i j + ∑ i, W i i
  simp only [W, sub_self, norm_zero, zero_pow two_ne_zero] at t A
  --> t : ∑ x_1, ∑ x_2, ∑ i ∈ range 3, ∑ j ∈ range 3, m i * m j * KK (sl (l x_1) i + sl (l x_2) j) (‖x x_1 - x x_2‖ ^ 2) = 2 * ∑ x_1, ∑ x_2 < x_1, ∑ i ∈ range 3, ∑ j ∈ range 3, m i * m j * KK (sl (l x_1) i + sl (l x_2) j) (‖x x_1 - x x_2‖ ^ 2) + ∑ x, ∑ x_1 ∈ range 3, ∑ x_2 ∈ range 3, m x_1 * m x_2 * KK (sl (l x) x_1 + sl (l x) x_2) 0
  --> A : ∑ x_1, ∑ x_2 < x_1, (∑ i ∈ range 3, ∑ j ∈ range 3, m i * m j * KK (sl (l x_1) i + sl (l x_2) j) (‖x x_1 - x x_2‖ ^ 2) + v (‖x x_1 - x x_2‖ ^ 2)) ≤ …
  simp only [coul, sum_add_distrib, sum_sub_distrib, ← sum_div, Fin.sum_const, nsmul_eq_mul] at A E ⊢
  --> A : ∑ x_1, ∑ x_2 < x_1, … + ∑ x_1, ∑ x_2 < x_1, v (‖x x_1 - x x_2‖ ^ 2) ≤ ∑ x, ∑ x < x, de + ∑ x_1, ∑ x_2 < x_1, 1 / ‖x x_1 - x x_2‖
  --> E : ↑36 * c + ∑ x_1, V (x x_1) + (∑ i, ∑ i_1 ∈ range 3, …) / 2 ≤ ∑ x_1, ∑ x_2 ∈ range 10, ∑ b ∈ range nq, ∑ i ∈ range 3, m i * q x_2 b * KK (sl (l x_1) i + sq' x_2 b) (‖x x_1 - P x_2‖ ^ 2) - ∑ x_1, ∑ x_2 ∈ range 10, Zc x_2 * KK v0 (‖x x_1 - P x_2‖ ^ 2)
  --> ⊢ … ≤ ∑ x_1, ∑ j < x_1, 1 / ‖x x_1 - x j‖ - ∑ x_1, ∑ a ∈ range 10, Zc a / ‖x x_1 - P a‖
  push_cast at E; /-> E : 36 * c + ∑ x_1, V (x x_1) + … ≤ … -/ linarith
end
section
open Numerics (KK)
lemma lim0 {Y : Type} [MeasureSpace Y] (G : ℝ → Y → ℝ) (u : Y → ℝ) (i : Integrable u) (m : ∀ t, AEStronglyMeasurable (G t) volume) (bd : ∀ t, t^2 ≤ 1 → ∀ x, ‖G t x‖ ≤ u x) (k : ∀ x, Continuous (G · x)) :
    ContinuousAt (fun t => ∫ x, G t x) 0 ∧ ∀ t, t^2 ≤ 1 → Integrable (G t) := by
  refine ⟨?_, fun t h => i.mono' (m t) (.of_forall (bd t h))⟩
  --> ⊢ ContinuousAt (fun t => ∫ (x : Y), G t x) 0
  refine continuousAt_of_dominated (F := G) (bound := u) (.of_forall m) ?_ i (.of_forall fun x => (k x).continuousAt)
  --> ⊢ ∀ᶠ (x : ℝ) in nhds 0, ∀ᵐ (a : Y), ‖G x a‖ ≤ u a
  filter_upwards [Icc_mem_nhds neg_one_lt_zero (one_pos (α := ℝ))] with t h
  --> t : ℝ;  h : t ∈ Set.Icc (-1) 1  ⊢ ∀ᵐ (a : Y), ‖G t a‖ ≤ u a
  exact .of_forall (bd t (by nlinarith [h.1,h.2]))
lemma upper {n0 : ℕ} (nu) (E B : ℝ) (lb : ∀ ψ, (molecule n0 18 nu).IsState ψ → B ≤ (molecule n0 18 nu).energy ψ)
    (F : (Fin n0 → Space) → ℝ) (sm : ContDiff ℝ (⊤ : ℕ∞) F) (pa : Pauli 18 F) (N K V : ℝ) (hN : 0 < N) (iN : IsI (fun x => F x^2) N)
    (iK : IsI (kinetic (fun _ => 1) F) K) (iV : IsI (fun x => coulomb nu x*F x^2) V) (h : K+V+nuclearRepulsion nu*N < E*N) :
    B ≤ (molecule n0 18 nu).groundEnergy ∧ (molecule n0 18 nu).groundEnergy < E := by
  let M := molecule n0 18 nu
  suffices ∃ ψ, M.IsState ψ ∧ M.energy ψ < E by
    --> this : ∃ ψ, M.IsState ψ ∧ M.energy ψ < E
    obtain ⟨ψ,a,b⟩ := this
    --> ψ : (Fin n0 → Space) → ℝ;  a : M.IsState ψ;  b : M.energy ψ < E
    have l : B ∈ lowerBounds (M.energy '' {ψ | M.IsState ψ}) := by rintro _ ⟨f,h,rfl⟩; /-> f : (Fin n0 → Space) → ℝ;  h : f ∈ {ψ | M.IsState ψ}  ⊢ B ≤ M.energy f -/ exact lb f h
    exact ⟨le_csInf ⟨_,ψ,a,rfl⟩ l, (csInf_le ⟨B,l⟩ ⟨ψ,a,rfl⟩).trans_lt b⟩
  let b := bump 1 one_pos
  obtain ⟨c,cs,cc,c0,c1,cp⟩ : ∃ c : (Fin n0 → Space) → ℝ, ContDiff ℝ (⊤ : ℕ∞) c ∧ HasCompactSupport c ∧ c 0 = 1 ∧ (∀ x, c x^2 ≤ 1) ∧ ∀ x (e : Equiv.Perm (Fin n0)), c (x ∘ e) = c x := by
    refine ⟨fun x => ∏ i, b (x i), contDiff_prod fun i _ => b.contDiff.comp (contDiff_apply ℝ Space i), hcs (1+1) fun x a => ?_,
      prod_eq_one fun i _ => b.one_of_mem_closedBall (by simp [b,bump]), fun x => pow_le_one₀ (prod_nonneg fun _ _ => b.nonneg) (prod_le_one (fun _ _ => b.nonneg) fun _ _ => b.le_one), fun x e => Equiv.prod_comp e fun i => b (x i)⟩
    --> x : Fin n0 → Space;  a : 1 + 1 < ‖x‖  ⊢ ∏ i, ↑b (x i) = 0
    rw [← not_le, pi_norm_le_iff_of_nonneg (by positivity)] at a; push Not at a; obtain ⟨j,a⟩ := a
    --> j : Fin n0;  a : 1 + 1 < ‖x j‖
    exact prod_eq_zero (mem_univ j) (b.zero_of_le_dist (by simpa [b,bump] using a.le))
  have dc := cs.continuous_fderiv (by simp); have dF := sm.continuous_fderiv (by simp); have := cs.continuous; have := sm.continuous
  --> dc : Continuous (fderiv ℝ c);  dF : Continuous (fderiv ℝ F);  this✝ : Continuous c
  --> this : Continuous F
  have lim := @lim0 (Fin n0 → Space) _
  --> lim : ∀ (G : ℝ → (Fin n0 → Space) → ℝ) (u : (Fin n0 → Space) → ℝ), Integrable u volume → (∀ (t : ℝ), AEStronglyMeasurable (G t) volume) → (∀ (t : ℝ), t ^ 2 ≤ 1 → ∀ (x : Fin n0 → Space), ‖G t x‖ ≤ u x) → (∀ (x : Fin n0 → Space), Continuous fun x_1 => G x_1 x) → ContinuousAt (fun t => ∫ (x : Fin n0 → Space), G t x) 0 ∧ ∀ (t : ℝ), t ^ 2 ≤ 1 → Integrable (G t) volume
  have l1 (u : (Fin n0 → Space) → ℝ) (i : Integrable u) : ContinuousAt (fun t : ℝ => ∫ x, c (t•x)^2*u x) 0 ∧ ∀ t : ℝ, t^2 ≤ 1 → Integrable fun x => c (t•x)^2*u x := lim (fun t x => c (t•x)^2*u x) (fun x => ‖u x‖) i.norm (fun t => .mul (Continuous.aestronglyMeasurable (by fun_prop)) i.1)
    (fun t _ x => by rw [norm_mul, norm_of_nonneg (sq_nonneg _)]; exact mul_le_of_le_one_left (norm_nonneg _) (c1 _)) (fun x => ((cs.continuous.comp (continuous_id.smul continuous_const)).pow 2).mul continuous_const)
  let e (i : Fin n0) (k : Fin 3) : (Fin n0 → Space) := Pi.single i (EuclideanSpace.single k 1)
  obtain ⟨C,hC⟩ := dc.bounded_above_of_compact_support (cc.fderiv ℝ)
  --> C : ℝ;  hC : ∀ (x : Fin n0 → Space), ‖fderiv ℝ c x‖ ≤ C
  let G (t : ℝ) (x : (Fin n0 → Space)) := ∑ i, ∑ k, (c (t•x)*fderiv ℝ F x (e i k)+t*fderiv ℝ c (t•x) (e i k)*F x)^2/(2*1)
  have l2 := lim G (fun x => 2*kinetic (fun _ => 1) F x+(∑ i, ∑ k, (C*‖e i k‖)^2)*F x^2) ((iK.mul 2).add (iN.mul _)).1
    (fun t => Continuous.aestronglyMeasurable (by simp only [G]; fun_prop)) (fun t h x => by
      --> t : ℝ;  h : t ^ 2 ≤ 1;  x : Fin n0 → Space
      --> ⊢ ‖G t x‖ ≤ 2 * kinetic (fun x => 1) F x + (∑ i, ∑ k, (C * ‖e i k‖) ^ 2) * F x ^ 2
      rw [norm_of_nonneg (by simp only [G]; positivity)]; simp only [G, kinetic, mul_sum, sum_mul, ← sum_add_distrib]
      --> ⊢ ∑ i, ∑ k, (c (t • x) * (fderiv ℝ F x) (e i k) + t * (fderiv ℝ c (t • x)) (e i k) * F x) ^ 2 / (2 * 1) ≤ ∑ x_1, ∑ x_2, (2 * ((fderiv ℝ F x) (Pi.single x_1 (EuclideanSpace.single x_2 1)) ^ 2 / (2 * 1)) + (C * ‖e x_1 x_2‖) ^ 2 * F x ^ 2)
      refine sum_le_sum fun i _ => sum_le_sum fun k _ => ?_
      --> i : Fin n0;  x✝¹ : i ∈ univ;  k : Fin 3;  x✝ : k ∈ univ
      --> ⊢ … ≤ 2 * ((fderiv ℝ F x) (Pi.single i (EuclideanSpace.single k 1)) ^ 2 / (2 * 1)) + (C * ‖e i k‖) ^ 2 * F x ^ 2
      have a : fderiv ℝ c (t•x) (e i k)^2 ≤ (C*‖e i k‖)^2 := by rw [← sq_abs]; gcongr; /-> ⊢ |(fderiv ℝ c (t • x)) (e i k)| ≤ C * ‖e i k‖ -/ exact (fderiv ℝ c (t•x)).le_of_opNorm_le (hC _) _
      grw [add_sq_le]; rw [mul_pow, mul_pow, mul_pow t]; grw [a, h, c1]; simp only [e]; linarith) (fun x => by simp only [G]; /-> x : Fin n0 → Space  ⊢ Continuous fun x_1 => ∑ i, ∑ k, (c (x_1 • x) * (fderiv ℝ F x) (e i k) + x_1 * (fderiv ℝ c (x_1 • x)) (e i k) * F x) ^ 2 / (2 * 1) -/ fun_prop)
  --> l2 : ContinuousAt (fun t => ∫ (x : Fin n0 → Space), G t x) 0 ∧ ∀ (t : ℝ), t ^ 2 ≤ 1 → Integrable (G t) volume
  have iP : IsI (fun x => M.potential x*F x^2) _ := (iV.add (iN.mul (nuclearRepulsion nu))).c (fun x => (add_mul ..).symm) rfl
  --> iP : IsI (fun x => M.potential x * F x ^ 2) (V + nuclearRepulsion nu * N)
  have g0 : ∫ x, G 0 x = K := by rw [← iK.2]; /-> ⊢ ∫ (x : Fin n0 → Space), G 0 x = ∫ (x : Fin n0 → Space), kinetic (fun x => 1) F x -/ simp [G,c0,kinetic,e]
  have e1 := (l2.1.add (l1 _ iP.1).1).eventually_lt ((continuousAt_const (y := E)).mul (l1 _ iN.1).1) (by simpa [c0,g0,iP.2,iN.2,add_assoc] using h)
  --> e1 : ∀ᶠ (x : ℝ) in nhds 0, ((fun t => ∫ (x : Fin n0 → Space), G t x) + fun t => ∫ (x : Fin n0 → Space), c (t • x) ^ 2 * (M.potential x * F x ^ 2)) x < ((fun x => E) * fun t => ∫ (x : Fin n0 → Space), c (t • x) ^ 2 * F x ^ 2) x
  have e2 := (continuousAt_const (y := (0:ℝ))).eventually_lt (l1 _ iN.1).1 (by simpa [c0,iN.2])
  --> e2 : ∀ᶠ (x : ℝ) in nhds 0, 0 < ∫ (x_1 : Fin n0 → Space), c (x • x_1) ^ 2 * F x_1 ^ 2
  obtain ⟨t,tp,A,P,t1⟩ := (e1.and (e2.and (eventually_lt_nhds (one_pos (α := ℝ))))).exists_gt
  --> t : ℝ;  tp : 0 < t
  --> A : ((fun t => ∫ (x : Fin n0 → Space), G t x) + fun t => ∫ (x : Fin n0 → Space), c (t • x) ^ 2 * (M.potential x * F x ^ 2)) t < ((fun x => E) * fun t => ∫ (x : Fin n0 → Space), c (t • x) ^ 2 * F x ^ 2) t
  --> P : 0 < ∫ (x : Fin n0 → Space), c (t • x) ^ 2 * F x ^ 2;  t1 : t < 1
  have t2 : t^2 ≤ 1 := pow_le_one₀ tp.le t1.le
  obtain ⟨r,hr⟩ : ∃ r : ℝ, r^2 = (∫ x, c (t•x)^2*F x^2)⁻¹ := ⟨_, sq_sqrt (inv_pos.2 P).le⟩
  have q1 : HasCompactSupport fun x => c (t•x) := cc.comp_smul tp.ne'
  have q2 : HasCompactSupport fun x => r*(c (t•x)*F x) := q1.mono fun x h z => h (by dsimp only at z ⊢; rw [z]; /-> x : Fin n0 → Space;  h : x ∈ support fun x => r * (c (t • x) * F x);  z : c (t • x) = 0  ⊢ r * (0 * F x) = 0 -/ simp)
  refine ⟨fun x => r*(c (t•x)*F x), ⟨by fun_prop, q2, fun i j n s x => ?_, ?_⟩, ?_⟩
  --> i j : Fin n0;  n : i ≠ j;  s : ↑i < 18 ↔ ↑j < 18;  x : Fin n0 → Space
  --> ⊢ (fun x => r * (c (t • x) * F x)) (x ∘ ⇑(Equiv.swap i j)) = -(fun x => r * (c (t • x) * F x)) x
  · dsimp only; rw [pa i j n s, show c (t • x ∘ Equiv.swap i j) = c (t•x) from cp (t•x) (Equiv.swap i j)]; /-> ⊢ r * (c (t • x) * -F x) = -(r * (c (t • x) * F x)) -/ ring
  --> ⊢ ∫ (x : Fin n0 → Space), (fun x => r * (c (t • x) * F x)) x ^ 2 = 1
  · simp only [mul_pow, integral_const_mul, hr]; /-> ⊢ (∫ (x : Fin n0 → Space), c (t • x) ^ 2 * F x ^ 2)⁻¹ * ∫ (a : Fin n0 → Space), c (t • a) ^ 2 * F a ^ 2 = 1 -/ exact inv_mul_cancel₀ P.ne'
  --> ⊢ (M.energy fun x => r * (c (t • x) * F x)) < E
  refine ((((isI (l2.2 t t2)).add (isI ((l1 _ iP.1).2 t t2))).mul (r^2)).c (fun x => ?_) rfl).2.trans_lt (by rw [hr, inv_mul_lt_iff₀' P]; /-> ⊢ (∫ (x : Fin n0 → Space), G t x) + ∫ (x : Fin n0 → Space), c (t • x) ^ 2 * (M.potential x * F x ^ 2) < E * ∫ (x : Fin n0 → Space), c (t • x) ^ 2 * F x ^ 2 -/ exact A)
  --> x : Fin n0 → Space
  --> ⊢ r ^ 2 * (G t x + c (t • x) ^ 2 * (M.potential x * F x ^ 2)) = kinetic M.mass (fun x => r * (c (t • x) * F x)) x + M.potential x * (fun x => r * (c (t • x) * F x)) x ^ 2
  have d : HasFDerivAt (fun x => r*(c (t•x)*F x)) _ x := (((cs.differentiable (by simp) _).hasFDerivAt.comp x ((hasFDerivAt_id x).const_smul t)).fun_mul (sm.differentiable (by simp) x).hasFDerivAt).const_mul r
  --> d : HasFDerivAt (fun x => r * (c (t • x) * F x)) (r • ((c ∘ (t • id)) x • fderiv ℝ F x + F x • fderiv ℝ c ((t • id) x) ∘SL (t • ContinuousLinearMap.id ℝ (Fin n0 → Space)))) x
  rw [mul_add]; congr 1
  --> ⊢ r ^ 2 * G t x = kinetic M.mass (fun x => r * (c (t • x) * F x)) x
  · simp only [G, kinetic, d.fderiv, mul_sum]; congr! 2; simp [M,molecule,e]; /-> x✝¹ : Fin n0;  a✝¹ : x✝¹ ∈ univ;  x✝ : Fin 3;  a✝ : x✝ ∈ univ  ⊢ r ^ 2 * ((c (t • x) * (fderiv ℝ F x) (Pi.single x✝¹ (EuclideanSpace.single x✝ 1)) + t * (fderiv ℝ c (t • x)) (Pi.single x✝¹ (EuclideanSpace.single x✝ 1)) * F x) ^ 2 / 2) = (r * (c (t • x) * (fderiv ℝ F x) (Pi.single x✝¹ (EuclideanSpace.single x✝ 1))) + r * (F x * (t * (fderiv ℝ c (t • x)) (Pi.single x✝¹ (EuclideanSpace.single x✝ 1))))) ^ 2 / 2 -/ ring
  --> ⊢ r ^ 2 * (c (t • x) ^ 2 * (M.potential x * F x ^ 2)) = M.potential x * (fun x => r * (c (t • x) * F x)) x ^ 2
  · ring

section
variable {n : ℕ} (sp : Fin n → Prop)
open Classical
def GG : Subgroup (Equiv.Perm (Fin n)) where
  carrier := {s | ∀ i, sp (s i) ↔ sp i}
  mul_mem' a b i := (a _).trans (b i)
  one_mem' _ := Iff.rfl
  inv_mem' {s} a i := by simpa using (a (s⁻¹ i)).symm
def sgn (s : GG sp) : ℝ := ((Equiv.Perm.sign s.1 : ℤ) : ℝ)
lemma sgn2 (s) : sgn sp s*sgn sp s = 1 := by unfold sgn; norm_cast; /-> ⊢ ↑(Equiv.Perm.sign ↑s * Equiv.Perm.sign ↑s) = 1 -/ simp
def sw {i j} (h : sp i ↔ sp j) : GG sp := ⟨Equiv.swap i j, fun k => by rw [Equiv.swap_apply_def]; /-> ⊢ sp (if k = i then j else if k = j then i else k) ↔ sp k -/ grind⟩
lemma sgn_sw {i j} (h : sp i ↔ sp j) (n : i ≠ j) (s) : sgn sp (s*sw sp h) = -sgn sp s := by simp [sgn,sw,n]
def SS (f : Equiv.Perm (Fin n) → ℝ) := ∑ s : GG sp, sgn sp s*f s.1
def NG : ℝ := ∑ _ : GG sp, 1
lemma NG_pos : 0 < NG sp := sum_pos (by simp) univ_nonempty
def Av (f : Equiv.Perm (Fin n) → ℝ) := ∑ s : GG sp, f s.1
lemma Av_sum {ι} (t : Finset ι) (f : ι → _ → ℝ) : ∑ i ∈ t, Av sp (f i) = Av sp fun s => ∑ i ∈ t, f i s := sum_comm
lemma Av_c {f c} (h : ∀ s, f s = c) : Av sp f = c*NG sp := by simp only [Av,NG,h,mul_sum,mul_one]
lemma SS_I {f : Equiv.Perm (Fin n) → X → ℝ} {W : X → ℝ} {v : _ → _ → ℝ} {u : _ → ℝ} (h : ∀ s t : GG sp, IsI (fun x => W x*(f s.1 x*f t.1 x)) (v s t))
    (k : ∀ s, ∑ t, sgn sp s*sgn sp t*v s t = u s.1) : IsI (fun x => W x*SS sp (f · x)^2) (Av sp u) := by
  refine (IsI.sum univ fun s => .sum univ fun t => (h s t).mul (sgn sp s*sgn sp t)).c (fun x => ?_) (sum_congr rfl fun s _ => k s)
  --> x : X
  --> ⊢ ∑ i, ∑ i_1, sgn sp i * sgn sp i_1 * (W x * (f (↑i) x * f (↑i_1) x)) = W x * (SS sp fun x_1 => f x_1 x) ^ 2
  rw [sq, SS, sum_mul_sum]; simp only [mul_sum]; congr! 2; /-> x✝¹ : ↥(GG sp);  a✝¹ : x✝¹ ∈ univ;  x✝ : ↥(GG sp);  a✝ : x✝ ∈ univ  ⊢ sgn sp x✝¹ * sgn sp x✝ * (W x * (f (↑x✝¹) x * f (↑x✝) x)) = W x * (sgn sp x✝¹ * f (↑x✝¹) x * (sgn sp x✝ * f (↑x✝) x)) -/ ring
lemma two_p {s t : Equiv.Perm (Fin n)} {i j} (h : ∀ k, k ≠ i → k ≠ j → s k = t k) : t = s ∨ t = s*Equiv.swap i j := …  -- left out, as it's proved elsewhere
lemma SS_a {i j} (h : sp i ↔ sp j) (e : i ≠ j) (f : Equiv.Perm (Fin n) → ℝ) : SS sp (fun s => f (s*Equiv.swap i j)) = -SS sp f := by
  rw [SS, SS, ← Equiv.sum_comp (Equiv.mulRight (sw sp h)) fun s => sgn sp s*f s.1, ← sum_neg_distrib]
  --> ⊢ ∑ s, sgn sp s * f (↑s * Equiv.swap i j) = ∑ x, -(sgn sp ((Equiv.mulRight (sw sp h)) x) * f ↑((Equiv.mulRight (sw sp h)) x))
  refine sum_congr rfl fun s _ => ?_; simp only [Equiv.coe_mulRight, sgn_sw sp h e, neg_mul, neg_neg]; /-> s : ↥(GG sp);  x✝ : s ∈ univ  ⊢ sgn sp s * f (↑s * Equiv.swap i j) = sgn sp s * f ↑(s * sw sp h) -/ rfl
lemma SS_d {f : Equiv.Perm (Fin n) → X → ℝ} (h : ∀ s, ContDiff ℝ (⊤ : ℕ∞) (f s)) : ContDiff ℝ (⊤ : ℕ∞) fun x => SS sp (f · x) :=
  ContDiff.sum fun s _ => contDiff_const.mul (h _)
lemma SS_f (g : Equiv.Perm (Fin n) → S) (c : Equiv.Perm (Fin n) → ℝ) (x k) :
    fderiv ℝ (fun y => SS sp fun s => g s y*c s) x (EuclideanSpace.single k 1) = SS sp fun s => D k (g s) x*c s := by
  have := D_ap k (∑ s : GG sp, (sgn sp s*c s.1) • g s.1) x
  --> this : ((D k) (∑ s, (sgn sp s * c ↑s) • g ↑s)) x = (fderiv ℝ (⇑(∑ s, (sgn sp s * c ↑s) • g ↑s)) x) (EuclideanSpace.single k 1)
  rw [funext (sap _ _)] at this; /-> this : … = (fderiv ℝ (fun x => ∑ i, ((sgn sp i * c ↑i) • g ↑i) x) x) (EuclideanSpace.single k 1) -/ simpa [SS, mul_assoc, mul_comm (c _)] using this.symm
variable {m : ℕ} {d : Fin n → Fin n → ℝ} (hon : ∀ a b, (sp a ↔ sp b) → d a b = if a=b then 1 else 0)
include hon
lemma pd (e : Fin m → Fin n) (s t : GG sp) : ∏ k, d (s.1 (e k)) (t.1 (e k)) = if ∀ k, s.1 (e k) = t.1 (e k) then 1 else 0 := by
  simp only [hon _ _ ((s.2 _).trans (t.2 _).symm), prod_boole]; /-> ⊢ (if ∀ i ∈ univ, ↑s (e i) = ↑t (e i) then 1 else 0) = if ∀ (k : Fin m), ↑s (e k) = ↑t (e k) then 1 else 0 -/ simp
lemma cb1 (e : Fin m → Fin n) (i) (he : ∀ k ≠ i, ∃ l, e l = k) (v : Fin n → Fin n → ℝ) (s : GG sp) :
    ∑ t, sgn sp s*sgn sp t*(v (s.1 i) (t.1 i)*∏ k, d (s.1 (e k)) (t.1 (e k))) = v (s.1 i) (s.1 i) := by
  simp only [pd sp hon]; rw [Fintype.sum_eq_single s]; /-> ⊢ sgn sp s * sgn sp s * (v (↑s i) (↑s i) * if ∀ (k : Fin m), ↑s (e k) = ↑s (e k) then 1 else 0) = v (↑s i) (↑s i) -/ simp [sgn2]
  --> ⊢ ∀ (x : ↥(GG sp)), x ≠ s → sgn sp s * sgn sp x * (v (↑s i) (↑x i) * if ∀ (k : Fin m), ↑s (e k) = ↑x (e k) then 1 else 0) = 0
  intro t h; rw [if_neg]; /-> t : ↥(GG sp);  h : t ≠ s  ⊢ sgn sp s * sgn sp t * (v (↑s i) (↑t i) * 0) = 0 -/ simp
  --> t : ↥(GG sp);  h : t ≠ s  ⊢ ¬∀ (k : Fin m), ↑s (e k) = ↑t (e k)
  refine fun a => h (Subtype.ext ?_)
  --> a : ∀ (k : Fin m), ↑s (e k) = ↑t (e k)  ⊢ ↑t = ↑s
  simpa [← Equiv.Perm.one_def] using two_p (s := s.1) (t := t.1) (i := i) (j := i) fun k b _ => by obtain ⟨l,rfl⟩ := he k b; /-> l : Fin m;  b x✝ : e l ≠ i  ⊢ ↑s (e l) = ↑t (e l) -/ exact a l
lemma cb2 (e : Fin m → Fin n) {i j} (ne : i ≠ j) (h1 : ∀ k, e k ≠ i ∧ e k ≠ j) (he : ∀ k, k ≠ i → k ≠ j → ∃ l, e l = k) (v : Fin n → Fin n → Fin n → Fin n → ℝ) (s : GG sp) :
    ∑ t, sgn sp s*sgn sp t*(v (s.1 i) (t.1 i) (s.1 j) (t.1 j)*∏ k, d (s.1 (e k)) (t.1 (e k))) =
      v (s.1 i) (s.1 i) (s.1 j) (s.1 j)-if sp (s.1 i) ↔ sp (s.1 j) then v (s.1 i) (s.1 j) (s.1 j) (s.1 i) else 0 := by
  have T (t : GG sp) (a : ∀ k, s.1 (e k) = t.1 (e k)) := two_p (s := s.1) (t := t.1) (i := i) (j := j) fun k b c => by obtain ⟨l,rfl⟩ := he k b c; /-> t : ↥(GG sp);  a : ∀ (k : Fin m), ↑s (e k) = ↑t (e k);  l : Fin m;  b : e l ≠ i;  c : e l ≠ j  ⊢ ↑s (e l) = ↑t (e l) -/ exact a l
  --> T : ∀ (t : ↥(GG sp)), (∀ (k : Fin m), ↑s (e k) = ↑t (e k)) → ↑t = ↑s ∨ ↑t = ↑s * Equiv.swap i j
  simp only [pd sp hon, s.2 i, s.2 j]; by_cases h : sp i ↔ sp j
  --> h : sp i ↔ sp j
  --> ⊢ ∑ x, sgn sp s * sgn sp x * (v (↑s i) (↑x i) (↑s j) (↑x j) * if ∀ (k : Fin m), ↑s (e k) = ↑x (e k) then 1 else 0) = v (↑s i) (↑s i) (↑s j) (↑s j) - if sp i ↔ sp j then v (↑s i) (↑s j) (↑s j) (↑s i) else 0
  · rw [Fintype.sum_eq_add s (s*sw sp h), sgn_sw sp h ne]
    --> ⊢ sgn sp s * sgn sp s * (v (↑s i) (↑s i) (↑s j) (↑s j) * if ∀ (k : Fin m), ↑s (e k) = ↑s (e k) then 1 else 0) + sgn sp s * -sgn sp s * (v (↑s i) (↑(s * sw sp h) i) (↑s j) (↑(s * sw sp h) j) * if ∀ (k : Fin m), ↑s (e k) = ↑(s * sw sp h) (e k) then 1 else 0) = …
    · simp [sgn2, sw, h, Equiv.swap_apply_of_ne_of_ne (h1 _).1 (h1 _).2, sub_eq_add_neg]
    --> ⊢ s ≠ s * sw sp h
    · simp [sw,ne,Subtype.ext_iff]
    --> ⊢ ∀ (x : ↥(GG sp)), x ≠ s ∧ x ≠ s * sw sp h → … = 0
    · intro t o; rw [if_neg fun a => (T t a).elim (fun z => o.1 (Subtype.ext z)) fun z => o.2 (Subtype.ext z)]; /-> t : ↥(GG sp);  o : t ≠ s ∧ t ≠ s * sw sp h  ⊢ sgn sp s * sgn sp t * (v (↑s i) (↑t i) (↑s j) (↑t j) * 0) = 0 -/ simp
  --> h : ¬(sp i ↔ sp j)
  --> ⊢ ∑ x, sgn sp s * sgn sp x * (v (↑s i) (↑x i) (↑s j) (↑x j) * if ∀ (k : Fin m), ↑s (e k) = ↑x (e k) then 1 else 0) = v (↑s i) (↑s i) (↑s j) (↑s j) - if sp i ↔ sp j then v (↑s i) (↑s j) (↑s j) (↑s i) else 0
  · rw [Fintype.sum_eq_single s]; /-> ⊢ sgn sp s * sgn sp s * (v (↑s i) (↑s i) (↑s j) (↑s j) * if ∀ (k : Fin m), ↑s (e k) = ↑s (e k) then 1 else 0) = … -/ simp [sgn2,h]
    --> ⊢ ∀ (x : ↥(GG sp)), x ≠ s → … = 0
    intro t o; rw [if_neg fun a => (T t a).elim (fun z => o (Subtype.ext z)) fun z => h (by simpa [z, s.2 j] using (t.2 i).symm)]; /-> t : ↥(GG sp);  o : t ≠ s  ⊢ sgn sp s * sgn sp t * (v (↑s i) (↑t i) (↑s j) (↑t j) * 0) = 0 -/ simp
end
attribute [irreducible] SS Av NG
open Classical in
lemma slater (sp : Fin 36 → Prop) (hs : ∀ i, sp i ↔ i.1 < 18) (Zc P E B) (lb : ∀ ψ, (molecule 36 18 (nucs Zc P)).IsState ψ → B ≤ (molecule 36 18 (nucs Zc P)).energy ψ)
    (p : Fin 36 → S) (hon : ∀ a b, (sp a ↔ sp b) → ip (p a) (p b) = if a=b then 1 else 0) (U : Fin 36 → Fin 36 → ℝ) (W : Fin 36 → Fin 36 → Fin 36 → Fin 36 → ℝ)
    (hU : ∀ a b, IsI (fun x => (∑ c ∈ range 10, Zc c/‖x-P c‖)*(p a x*p b x)) (U a b))
    (hW : ∀ a b c d, IsI (fun x : Space × Space => p a x.1*p b x.1*(p c x.2*p d x.2/‖x.2-x.1‖)) (W a b c d))
    (sy : ∀ a b c d, W a b c d = W c d a b)
    (h : (∑ a, dd (p a) (p a))/2-∑ a, U a a+(∑ a, ∑ b, (W a a b b-if sp a ↔ sp b then W a b b a else 0))/2+nuclearRepulsion (nucs Zc P) < E) :
    B ≤ (molecule 36 18 (nucs Zc P)).groundEnergy ∧ (molecule 36 18 (nucs Zc P)).groundEnergy < E := by
  let F (x : X) := SS sp fun s => ∏ k, p (s k) (x k)
  have sm : ContDiff ℝ (⊤ : ℕ∞) F := SS_d sp fun s => contDiff_prod fun k _ => ((p _).smooth ⊤).comp (contDiff_apply ℝ Space k)
  have o1 (i : Fin 36) (q : Fin 36 → S) (w : Space → ℝ) (v : Fin 36 → Fin 36 → ℝ) (h : ∀ a b, IsI (fun x => w x*(q a x*q b x)) (v a b)) :
      IsI (fun x : X => w (x i)*SS sp (fun s => q (s i) (x i)*∏ k, p (s (i.succAbove k)) (x (i.succAbove k)))^2) (Av sp fun s => v (s i) (s i)) := by
    obtain ⟨e,m,he⟩ := sp1 i
    --> e : X ≃ᵐ Space × (Fin 35 → Space);  m : MeasurePreserving (⇑e) volume volume
    --> he : ∀ (x : X), e x = (x i, fun k => x (i.succAbove k))
    exact SS_I sp (fun s t => ((h _ _).pr (.pi fun k => ipI _ _) m).c (fun x => by rw [he, prod_mul_distrib]; ring) rfl) (cb1 sp hon i.succAbove i (fun k => Fin.exists_succAbove_eq) v)
  have Fe (i x) : F x = SS sp fun s => p (s i) (x i)*∏ k, p (s (i.succAbove k)) (x (i.succAbove k)) := by simp only [F, Fin.prod_univ_succAbove _ i]
  let w a b := W a a b b-if sp a ↔ sp b then W a b b a else 0
  have ws a b : w a b = w b a := by simp only [w, sy a, iff_comm (a := sp a)]
  have o2 {i j : Fin 36} (n : i ≠ j) : IsI (fun x : X => 1/‖x j-x i‖*F x^2) (Av sp fun s => w (s i) (s j)) := by
    obtain ⟨e,u,m,he,a,b,c⟩ := sp2 n
    --> e : X ≃ᵐ (Space × Space) × (Fin 34 → Space);  u : Fin 34 → Fin 36
    --> m : MeasurePreserving (⇑e) volume volume;  he : ∀ (x : X), e x = ((x i, x j), fun k => x (u k))
    --> a : ∀ (k : Fin 34), u k ≠ i ∧ u k ≠ j;  b : ∀ (k : Fin 36), k ≠ i → k ≠ j → ∃ l, u l = k
    --> c : ∀ (f : Fin 36 → ℝ), ∏ k, f k = f i * f j * ∏ k, f (u k)
    exact SS_I sp (fun s t => ((hW _ _ _ _).pr (.pi fun k => ipI _ _) m).c (fun x => by rw [he, prod_mul_distrib, c, c]; ring) rfl) (cb2 sp hon u n a b W)
  have ii (f g : S) : IsI (fun x => 1*(f x*g x)) (ip f g) := by simpa using ipI f g
  refine upper _ E B lb F sm (fun i j n s x => ?_) (1*NG sp) (1/2*((∑ a, dd (p a) (p a))*NG sp)) ((∑ a, ∑ b, w a b)/2*NG sp-(∑ a, U a a)*NG sp) (by simpa using NG_pos sp) ?_ ?_ ?_
    (by simp only [w]; /-> ⊢ 1 / 2 * ((∑ a, (dd (p a)) (p a)) * NG sp) + ((∑ x, ∑ x_1, (W x x x_1 x_1 - if sp x ↔ sp x_1 then W x x_1 x_1 x else 0)) / 2 * NG sp - (∑ a, U a a) * NG sp) + nuclearRepulsion (nucs Zc P) * (1 * NG sp) < E * (1 * NG sp) -/ linarith [mul_lt_mul_of_pos_right h (NG_pos sp)])
  --> i j : Fin 36;  n : i ≠ j;  s : ↑i < 18 ↔ ↑j < 18;  x : Fin 36 → Space
  --> ⊢ F (x ∘ ⇑(Equiv.swap i j)) = -F x
  · simp only [F]; rw [← SS_a sp (by simpa only [hs] using s) n]; congr 1; ext s
    --> s : Equiv.Perm (Fin 36)
    --> ⊢ ∏ k, (p (s k)) ((x ∘ ⇑(Equiv.swap i j)) k) = ∏ k, (p ((s * Equiv.swap i j) k)) (x k)
    rw [← Equiv.prod_comp (Equiv.swap i j)]; /-> ⊢ ∏ i_1, (p (s ((Equiv.swap i j) i_1))) ((x ∘ ⇑(Equiv.swap i j)) ((Equiv.swap i j) i_1)) = … -/ simp
  --> ⊢ IsI (fun x => F x ^ 2) (1 * NG sp)
  · exact (o1 0 p _ _ fun a b => ii _ _).c (fun x => by rw [Fe 0, one_mul]) (Av_c sp fun s => by simp [hon])
  --> ⊢ IsI (kinetic (fun x => 1) F) (1 / 2 * ((∑ a, (dd (p a)) (p a)) * NG sp))
  · refine ((IsI.sum univ fun i => .sum univ fun k => o1 i (fun a => D k (p a)) _ _ fun a b => ii _ _).mul (1/2)).c (fun x => ?_) ?_
    --> x : X
    --> ⊢ 1 / 2 * ∑ i, ∑ i_1, 1 * (SS sp fun s => ((D i_1) (p (s i))) (x i) * ∏ k, (p (s (i.succAbove k))) (x (i.succAbove k))) ^ 2 = kinetic (fun x => 1) F x
    · simp only [kinetic, mul_sum]; refine sum_congr rfl fun i _ => sum_congr rfl fun k _ => ?_
      --> i : Fin 36;  x✝¹ : i ∈ univ;  k : Fin 3;  x✝ : k ∈ univ
      --> ⊢ 1 / 2 * (1 * (SS sp fun s => ((D k) (p (s i))) (x i) * …) ^ 2) = (fderiv ℝ F x) (Pi.single i (EuclideanSpace.single k 1)) ^ 2 / (2 * 1)
      rw [fsl (sm.differentiable (by simp))]; simp only [Fe i, update_self, update_of_ne (Fin.succAbove_ne _ _), SS_f]; /-> ⊢ … = (SS sp fun s => ((D k) (p (s i))) (x i) * ∏ k, (p (s (i.succAbove k))) (x (i.succAbove k))) ^ 2 / (2 * 1) -/ ring
    --> ⊢ (1 / 2 * ∑ i, ∑ i_1, Av sp fun s => (ip ((D i_1) (p (s i)))) ((D i_1) (p (s i)))) = 1 / 2 * ((∑ a, (dd (p a)) (p a)) * NG sp)
    · simp only [Av_sum, ← dd_ap]; /-> ⊢ (1 / 2 * Av sp fun s => ∑ i, (dd (p (s i))) (p (s i))) = 1 / 2 * ((∑ a, (dd (p a)) (p a)) * NG sp) -/ rw [Av_c sp fun s => Equiv.sum_comp s fun a => dd (p a) (p a)]
  --> ⊢ IsI (fun x => coulomb (nucs Zc P) x * F x ^ 2) ((∑ a, ∑ b, w a b) / 2 * NG sp - (∑ a, U a a) * NG sp)
  · refine ((IsI.sum univ fun i => .sum' (Iio i) fun j h => o2 (mem_Iio.1 h).ne).sub (.sum univ fun i => o1 i p _ U hU)).c (fun x => ?_) ?_
    --> x : X
    --> ⊢ ∑ i, ∑ i_1 < i, 1 / ‖x i - x i_1‖ * F x ^ 2 - ∑ i, (∑ c ∈ range 10, Zc c / ‖x i - P c‖) * (SS sp fun s => (p (s i)) (x i) * ∏ k, (p (s (i.succAbove k))) (x (i.succAbove k))) ^ 2 = coulomb (nucs Zc P) x * F x ^ 2
    · simp only [← Fe, coul, sum_sub_distrib, sub_mul, sum_mul]
    --> ⊢ ((∑ i, ∑ i_1 < i, Av sp fun s => w (s i_1) (s i)) - ∑ i, Av sp fun s => U (s i) (s i)) = (∑ a, ∑ b, w a b) / 2 * NG sp - (∑ a, U a a) * NG sp
    simp only [Av_sum]; rw [Av_c sp fun s => Equiv.sum_comp s fun a => U a a, Av_c sp fun s => ?_]
    --> s : Equiv.Perm (Fin 36)  ⊢ ∑ i, ∑ i_1 < i, w (s i_1) (s i) = (∑ a, ∑ b, w a b) / 2
    have := tri (fun i j => w (s j) (s i)) fun _ _ => ws _ _
    --> this : ∑ i, ∑ j, w (s j) (s i) = 2 * ∑ i, ∑ j < i, w (s j) (s i) + ∑ i, w (s i) (s i)
    rw [sum_comm] at this
    --> this : ∑ y, ∑ x, w (s y) (s x) = 2 * ∑ i, ∑ j < i, w (s j) (s i) + ∑ i, w (s i) (s i)
    simp only [Equiv.sum_comp s (w _), Equiv.sum_comp s fun a => ∑ b, w a b, show ∀ a, w a a = 0 by simp [w], sum_const_zero] at this; /-> this : ∑ i, ∑ b, w i b = 2 * ∑ i, ∑ j < i, w (s j) (s i) + 0 -/ linarith

lemma sum36 (f : ℕ → ℝ) : ∑ a : Fin 36, f a = ∑ i ∈ range 18, (f i+f (18+i)) := by rw [← sum_range, sum_add_distrib]; /-> ⊢ ∑ i ∈ range 36, f i = ∑ x ∈ range 18, f x + ∑ x ∈ range 18, f (18 + x) -/ exact sum_range_add f 18 18
def eri (a b c d : Ga) := a.k b*(a.m b).q*(c.k d*(c.m d).q)*KK (1/(a.m b).a+1/(c.m d).a) ((a.m b).d (c.m d))
lemma Ga.dc (a b : Ga) : a.d b = b.d a := by unfold Ga.d; /-> ⊢ (a.x - b.x) * (a.x - b.x) + (a.y - b.y) * (a.y - b.y) + (a.z - b.z) * (a.z - b.z) = (b.x - a.x) * (b.x - a.x) + (b.y - a.y) * (b.y - a.y) + (b.z - a.z) * (b.z - a.z) -/ ring
lemma Ga.mc (a b : Ga) : a.m b = b.m a := by simp [Ga.m, add_comm]
lemma Ga.kc (a b : Ga) : a.k b = b.k a := by simp [Ga.k, add_comm, mul_comm, a.dc]
lemma eri1 (a b c d) : eri a b c d = eri b a c d := by simp only [eri, a.mc, a.kc]
lemma eri2 (a b c d) : eri a b c d = eri c d a b := by rw [eri, eri, Ga.dc, add_comm]; /-> ⊢ a.k b * (a.m b).q * (c.k d * (c.m d).q) * KK (1 / (c.m d).a + 1 / (a.m b).a) ((c.m d).d (a.m b)) = c.k d * (c.m d).q * (a.k b * (a.m b).q) * KK (1 / (c.m d).a + 1 / (a.m b).a) ((c.m d).d (a.m b)) -/ ring
lemma eri3 (a b c d) : eri a b c d = eri a b d c := by rw [eri2,eri1,eri2]
lemma lc2 (n g c d x) : lc n g c x*lc n g d x = ∑ a ∈ range n, ∑ b ∈ range n, c a*d b*(g a x*g b x) := by
  simp only [lc, sap, sum_mul_sum]; congr! 2; simp; /-> a✝¹ : x✝¹ ∈ range n;  a✝ : x✝ ∈ range n  ⊢ c x✝¹ * (g x✝¹) x * (d x✝ * (g x✝) x) = c x✝¹ * d x✝ * ((g x✝¹) x * (g x✝) x) -/ ring
lemma hf (Zc P E B) (lb : ∀ ψ, (molecule 36 18 (nucs Zc P)).IsState ψ → B ≤ (molecule 36 18 (nucs Zc P)).energy ψ)
    (n) (g : ℕ → Ga) (C d : ℕ → ℕ → ℝ) (hd : ∀ a b, d a b = ∑ i ∈ range 18, C i a*C i b)
    (hon : ∀ i < 18, ∀ j < 18, ip (lc n (fun a => (g a).s) (C i)) (lc n (fun a => (g a).s) (C j)) = if i=j then 1 else 0)
    (h : ∑ a ∈ range n, ∑ b ∈ range n, d a b*(g a).t (g b)-2*∑ a ∈ range n, ∑ b ∈ range n, d a b*∑ c ∈ range 10, Zc c*((g a).k (g b)*(((g a).m (g b)).q*KK (1/((g a).m (g b)).a) (‖((g a).m (g b)).P-P c‖^2)))
      +(∑ a ∈ range n, ∑ c ∈ range (a+1), (if a=c then 1 else 2)*∑ b ∈ range (a+1), (if a=b then 1 else 2)*∑ e ∈ range (c+1), (if c=e then 1 else 2)*
        ((4*d a b*d c e-d a e*d b c-d a c*d b e)*eri (g a) (g b) (g c) (g e)))/2+nuclearRepulsion (nucs Zc P) < E) :
    B ≤ (molecule 36 18 (nucs Zc P)).groundEnergy ∧ (molecule 36 18 (nucs Zc P)).groundEnergy < E := by
  let p i := lc n (fun a => (g a).s) (C i)
  let U i j := ∑ a ∈ range n, ∑ b ∈ range n, C i a*C j b*∑ c ∈ range 10, Zc c*((g a).k (g b)*(((g a).m (g b)).q*KK (1/((g a).m (g b)).a) (‖((g a).m (g b)).P-P c‖^2)))
  let W i j k l := ∑ a ∈ range n, ∑ b ∈ range n, ∑ c ∈ range n, ∑ e ∈ range n, C i a*C j b*(C k c*C l e)*eri (g a) (g b) (g c) (g e)
  have hW i j k l : IsI (fun x : Space × Space => p i x.1*p j x.1*(p k x.2*p l x.2/‖x.2-x.1‖)) (W i j k l) := by
    simp only [p, lc2, sum_mul]; simp only [sum_div, mul_sum, Ga.mul]
    --> ⊢ IsI (fun x => ∑ x_1 ∈ range n, ∑ x_2 ∈ range n, ∑ x_3 ∈ range n, ∑ i_1 ∈ range n, C i x_1 * C j x_2 * ((g x_1).k (g x_2) * ((g x_1).m (g x_2)).s x.1) * (C k x_3 * C l i_1 * ((g x_3).k (g i_1) * ((g x_3).m (g i_1)).s x.2) / ‖x.2 - x.1‖)) (W i j k l)
    exact .sum _ fun a => .sum _ fun b => .sum _ fun c => .sum _ fun e => ((((g a).m (g b)).c2 ((g c).m (g e))).mul (C i a*C j b*(C k c*C l e)*(g a).k (g b)*(g c).k (g e))).c (fun x => by ring) (by rw [eri]; /-> a b c e : ℕ  ⊢ C i a * C j b * (C k c * C l e) * (g a).k (g b) * (g c).k (g e) * (((g a).m (g b)).q * ((g c).m (g e)).q * KK (1 / ((g a).m (g b)).a + 1 / ((g c).m (g e)).a) (((g a).m (g b)).d ((g c).m (g e)))) = C i a * C j b * (C k c * C l e) * ((g a).k (g b) * ((g a).m (g b)).q * ((g c).k (g e) * ((g c).m (g e)).q) * KK (1 / ((g a).m (g b)).a + 1 / ((g c).m (g e)).a) (((g a).m (g b)).d ((g c).m (g e)))) -/ ring)
  have hU i j : IsI (fun x => (∑ c ∈ range 10, Zc c/‖x-P c‖)*(p i x*p j x)) (U i j) := by
    simp only [p, lc2, mul_sum, Ga.mul]
    --> ⊢ IsI (fun x => ∑ x_1 ∈ range n, ∑ i_1 ∈ range n, (∑ c ∈ range 10, Zc c / ‖x - P c‖) * (C i x_1 * C j i_1 * ((g x_1).k (g i_1) * ((g x_1).m (g i_1)).s x))) (U i j)
    refine .sum _ fun a => .sum _ fun b => ((IsI.sum _ fun c => ((Ga.c1 _ _).mul _).mul _).mul _).c (fun x => ?_) rfl
    --> a b : ℕ;  x : Space
    --> ⊢ C i a * C j b * ∑ i ∈ range 10, Zc i * ((g a).k (g b) * (((g a).m (g b)).s x / ‖x - P i‖)) = (∑ c ∈ range 10, Zc c / ‖x - P c‖) * (C i a * C j b * ((g a).k (g b) * ((g a).m (g b)).s x))
    rw [mul_sum, sum_mul]; congr! 1; /-> a✝ : x✝ ∈ range 10  ⊢ C i a * C j b * (Zc x✝ * ((g a).k (g b) * (((g a).m (g b)).s x / ‖x - P x✝‖))) = Zc x✝ / ‖x - P x✝‖ * … -/ ring
  refine slater (·.1 < 18) (fun _ => Iff.rfl) Zc P E B lb (fun a => p (a.1%18)) (fun a b s => ?_) _ _ (fun a b => hU _ _) (fun a b c d => hW _ _ _ _) (fun a b c d => ?_) (lt_of_eq_of_lt ?_ h)
  --> a b : Fin 36;  s : ↑a < 18 ↔ ↑b < 18  ⊢ (ip (p (↑a % 18))) (p (↑b % 18)) = if a = b then 1 else 0
  · rw [hon _ (by omega) _ (by omega)]; /-> ⊢ (if ↑a % 18 = ↑b % 18 then 1 else 0) = if a = b then 1 else 0 -/ exact if_congr (by omega) rfl rfl
  --> hd : ∀ (a b : ℕ), d✝ a b = ∑ i ∈ range 18, C i a * C i b
  --> h : ∑ a ∈ range n, ∑ b ∈ range n, d✝ a b * (g a).t (g b) - 2 * ∑ a ∈ range n, ∑ b ∈ range n, d✝ a b * … + (∑ a ∈ range n, ∑ c ∈ range (a + 1), (if a = c then 1 else 2) * ∑ b ∈ range (a + 1), (if a = b then 1 else 2) * ∑ e ∈ range (c + 1), (if c = e then 1 else 2) * ((4 * d✝ a b * d✝ c e - d✝ a e * d✝ b c - d✝ a c * d✝ b e) * eri (g a) (g b) (g c) (g e))) / 2 + nuclearRepulsion (nucs Zc P) < E
  --> a b c d : Fin 36
  --> ⊢ W (↑a % 18) (↑b % 18) (↑c % 18) (↑d % 18) = W (↑c % 18) (↑d % 18) (↑a % 18) (↑b % 18)
  · rw [← (hW ..).2, ← (hW ..).2]; refine (integral_prod_swap _).symm.trans ?_; congr 1; ext x; simp [norm_sub_rev x.1]; /-> x : Space × Space  ⊢ (p (↑a % 18)) x.2 * (p (↑b % 18)) x.2 * ((p (↑c % 18)) x.1 * (p (↑d % 18)) x.1 / ‖x.2 - x.1‖) = (p (↑c % 18)) x.1 * (p (↑d % 18)) x.1 * ((p (↑a % 18)) x.2 * (p (↑b % 18)) x.2 / ‖x.2 - x.1‖) -/ ring
  have s (f : ℕ → ℝ) : ∑ a : Fin 36, f (a.1%18) = 2*∑ i ∈ range 18, f i := by
    rw [sum36 fun a => f (a%18), mul_sum]; /-> ⊢ ∑ i ∈ range 18, (f (i % 18) + f ((18 + i) % 18)) = ∑ i ∈ range 18, 2 * f i -/ exact sum_congr rfl fun i h => by simp [Nat.mod_eq_of_lt (mem_range.1 h), two_mul]
  have ds a b : d a b = d b a := by simp only [hd, mul_comm]
  refine congrArg (·+_) (congrArg₂ _ (congrArg₂ _ ?_ ?_) (congrArg (·/2) ?_))
  --> ⊢ (∑ a, (dd (p (↑a % 18))) (p (↑a % 18))) / 2 = ∑ a ∈ range n, ∑ b ∈ range n, d a b * (g a).t (g b)
  · rw [s fun i => dd (p i) (p i), mul_div_cancel_left₀ _ two_ne_zero]
    --> ⊢ ∑ i ∈ range 18, (dd (p i)) (p i) = ∑ a ∈ range n, ∑ b ∈ range n, d a b * (g a).t (g b)
    simp only [p, lc, bsum, hd, sum_mul, sum_comm (s := range 18) (t := range n), ← Ga.dd, mul_right_comm]; /-> ⊢ ∑ x ∈ range n, ∑ y ∈ range n, ∑ x_1 ∈ range 18, C x_1 x * C x_1 y * (dd (g x).s) (g y).s = ∑ x ∈ range n, ∑ x_1 ∈ range n, ∑ i ∈ range 18, C i x * C i x_1 * (ip (La (g x).s)) (g x_1).s -/ rfl
  --> ⊢ ∑ a, U (↑a % 18) (↑a % 18) = 2 * ∑ a ∈ range n, ∑ b ∈ range n, d a b * ∑ c ∈ range 10, Zc c * ((g a).k (g b) * (((g a).m (g b)).q * KK (1 / ((g a).m (g b)).a) (‖((g a).m (g b)).P - P c‖ ^ 2)))
  · rw [s fun i => U i i]; /-> ⊢ 2 * ∑ i ∈ range 18, U i i = … -/ simp only [U, hd, sum_mul, sum_comm (s := range 18) (t := range n)]
  --> ⊢ ∑ a, ∑ b, (W (↑a % 18) (↑a % 18) (↑b % 18) (↑b % 18) - if ↑a < 18 ↔ ↑b < 18 then W (↑a % 18) (↑b % 18) (↑b % 18) (↑a % 18) else 0) = ∑ a ∈ range n, ∑ c ∈ range (a + 1), (if a = c then 1 else 2) * ∑ b ∈ range (a + 1), (if a = b then 1 else 2) * ∑ e ∈ range (c + 1), (if c = e then 1 else 2) * ((4 * d a b * d c e - d a e * d b c - d a c * d b e) * eri (g a) (g b) (g c) (g e))
  let f a b := W (a%18) (a%18) (b%18) (b%18)-if a<18 ↔ b<18 then W (a%18) (b%18) (b%18) (a%18) else 0
  trans ∑ a : Fin 36, ∑ b : Fin 36, f a b
  --> ⊢ … = ∑ a, ∑ b, f ↑a ↑b
  · simp only [f]; /-> ⊢ … = ∑ x, ∑ x_1, (W (↑x % 18) (↑x % 18) (↑x_1 % 18) (↑x_1 % 18) - if ↑x < 18 ↔ ↑x_1 < 18 then W (↑x % 18) (↑x_1 % 18) (↑x_1 % 18) (↑x % 18) else 0) -/ congr!
  --> ⊢ ∑ a, ∑ b, f ↑a ↑b = …
  trans ∑ i ∈ range 18, ∑ j ∈ range 18, (4*W i i j j-W i j j i-W i j i j)
  --> ⊢ ∑ a, ∑ b, f ↑a ↑b = ∑ i ∈ range 18, ∑ j ∈ range 18, (4 * W i i j j - W i j j i - W i j i j)
  · rw [sum36 fun a => ∑ b : Fin 36, f a b]; simp only [sum36 (f _), ← sum_add_distrib]
    --> ⊢ ∑ x ∈ range 18, ∑ x_1 ∈ range 18, (f x x_1 + f x (18 + x_1) + (f (18 + x) x_1 + f (18 + x) (18 + x_1))) = …
    refine sum_congr rfl fun i a => sum_congr rfl fun j b => ?_
    --> i : ℕ;  a : i ∈ range 18;  j : ℕ;  b : j ∈ range 18
    --> ⊢ f i j + f i (18 + j) + (f (18 + i) j + f (18 + i) (18 + j)) = 4 * W i i j j - W i j j i - W i j i j
    have : W i j i j = W i j j i := by simp only [← (hW ..).2, mul_comm (p i _)]
    rw [mem_range] at a b; simp [f, Nat.mod_eq_of_lt, a, b, this, b.not_ge, a.not_ge]; /-> a : i < 18;  b : j < 18  ⊢ W i i j j - W i j j i + W i i j j + (W i i j j + (W i i j j - W i j j i)) = 4 * W i i j j - W i j j i - W i j j i -/ ring
  --> ⊢ ∑ i ∈ range 18, ∑ j ∈ range 18, (4 * W i i j j - W i j j i - W i j i j) = …
  let G a b c e := (4*d a b*d c e-d a e*d b c-d a c*d b e)*eri (g a) (g b) (g c) (g e)
  trans ∑ a ∈ range n, ∑ b ∈ range n, ∑ c ∈ range n, ∑ e ∈ range n, G a b c e
  --> ⊢ … = ∑ a ∈ range n, ∑ b ∈ range n, ∑ c ∈ range n, ∑ e ∈ range n, G a b c e
  · simp only [W, mul_sum, ← sum_sub_distrib, sum_comm (s := range 18) (t := range n)]; congr! 4
    --> a✝³ : x✝³ ∈ range n;  a✝² : x✝² ∈ range n;  a✝¹ : x✝¹ ∈ range n;  a✝ : x✝ ∈ range n
    --> ⊢ ∑ x ∈ range 18, ∑ x_1 ∈ range 18, (4 * (C x x✝³ * C x x✝² * (C x_1 x✝¹ * C x_1 x✝) * eri (g x✝³) (g x✝²) (g x✝¹) (g x✝)) - C x x✝³ * C x_1 x✝² * (C x_1 x✝¹ * C x x✝) * eri (g x✝³) (g x✝²) (g x✝¹) (g x✝) - C x x✝³ * C x_1 x✝² * (C x x✝¹ * C x_1 x✝) * eri (g x✝³) (g x✝²) (g x✝¹) (g x✝)) = G x✝³ x✝² x✝¹ x✝
    simp only [G, hd, mul_assoc (4:ℝ), sum_mul_sum]; simp only [mul_sum, ← sum_sub_distrib, sum_mul]; congr! 2; /-> a✝⁵ : x✝⁵ ∈ range n;  a✝⁴ : x✝⁴ ∈ range n;  a✝¹ : x✝¹ ∈ range 18;  a✝ : x✝ ∈ range 18  ⊢ (long) -/ ring
  --> ⊢ ∑ a ∈ range n, ∑ b ∈ range n, ∑ c ∈ range n, ∑ e ∈ range n, G a b c e = …
  have G1 a b c e : G a b c e = G b a c e := by simp only [G, eri1 (g a), ds a b]; /-> ⊢ (4 * d b a * d c e - d a e * d b c - d a c * d b e) * eri (g b) (g a) (g c) (g e) = (4 * d b a * d c e - d b e * d a c - d b c * d a e) * eri (g b) (g a) (g c) (g e) -/ ring
  have G2 a b c e : G a b c e = G c e a b := by simp only [G, eri2 (g a), ds e a, ds c b, ds c a, ds e b]; /-> ⊢ (4 * d a b * d c e - d a e * d b c - d a c * d b e) * eri (g c) (g e) (g a) (g b) = (4 * d c e * d a b - d b c * d a e - d a c * d b e) * eri (g c) (g e) (g a) (g b) -/ ring
  change _ = ∑ a ∈ range n, ∑ c ∈ range (a+1), (if a=c then 1 else 2)*∑ b ∈ range (a+1), (if a=b then 1 else 2)*∑ e ∈ range (c+1), (if c=e then 1 else 2)*G a b c e
  --> ⊢ … = ∑ a ∈ range n, ∑ c ∈ range (a + 1), (if a = c then 1 else 2) * ∑ b ∈ range (a + 1), (if a = b then 1 else 2) * ∑ e ∈ range (c + 1), (if c = e then 1 else 2) * G a b c e
  clear_value G
  rw [sym2 n _ fun a b => by simp only [G1 a b]]; conv_rhs => rw [← sym2 n _ fun a c => by simp only [mul_sum]; rw [sum_comm]; /-> a c : ℕ  ⊢ ∑ y ∈ range (c + 1), ∑ x ∈ range (a + 1), (if a = x then 1 else 2) * ((if c = y then 1 else 2) * G a x c y) = ∑ x ∈ range (c + 1), ∑ i ∈ range (a + 1), (if c = x then 1 else 2) * ((if a = i then 1 else 2) * G c x a i) -/ simp only [G2 a, mul_left_comm (ite (a=_) (1:ℝ) 2)]]
  --> ⊢ ∑ a ∈ range n, ∑ b ∈ range (a + 1), (if a = b then 1 else 2) * … = ∑ a ∈ range n, ∑ b ∈ range n, ∑ b_1 ∈ range (a + 1), (if a = b_1 then 1 else 2) * ∑ e ∈ range (b + 1), (if b = e then 1 else 2) * G a b_1 b e
  refine sum_congr rfl fun a _ => ?_; rw [sum_comm]; refine sum_congr rfl fun b _ => ?_
  --> a : ℕ;  x✝¹ : a ∈ range n;  b : ℕ;  x✝ : b ∈ range (a + 1)
  --> ⊢ … = ∑ x ∈ range n, (if a = b then 1 else 2) * ∑ e ∈ range (x + 1), (if x = e then 1 else 2) * G a b x e
  rw [← mul_sum, sym2 n _ fun c e => by rw [G2,G1,G2]]
lemma gs (n) (c p : ℕ → S) (N : ℕ → ℝ) (hN : ∀ i < n, N i = ip (c i) (c i)-∑ j ∈ range i, ip (p j) (c i)^2) (ps : ∀ i < n, 0 < N i)
    (hp : ∀ i < n, p i = (√(N i))⁻¹ • (c i-∑ j ∈ range i, ip (p j) (c i) • p j)) : ∀ i < n, ∀ j < n, ip (p i) (p j) = if i=j then 1 else 0 := by
  induction n with
  --> hN : ∀ i < 0, N i = (ip (c i)) (c i) - ∑ j ∈ range i, (ip (p j)) (c i) ^ 2;  ps : ∀ i < 0, 0 < N i
  --> hp : ∀ i < 0, p i = (√(N i))⁻¹ • (c i - ∑ j ∈ range i, (ip (p j)) (c i) • p j)
  --> ⊢ ∀ i < 0, ∀ j < 0, (ip (p i)) (p j) = if i = j then 1 else 0
  | zero => simp
  | succ n ih =>
    --> ih : (∀ i < n, N i = (ip (c i)) (c i) - ∑ j ∈ range i, (ip (p j)) (c i) ^ 2) → (∀ i < n, 0 < N i) → (∀ i < n, p i = (√(N i))⁻¹ • (c i - ∑ j ∈ range i, (ip (p j)) (c i) • p j)) → ∀ i < n, ∀ j < n, (ip (p i)) (p j) = if i = j then 1 else 0
    --> hN : ∀ i < n + 1, N i = (ip (c i)) (c i) - ∑ j ∈ range i, (ip (p j)) (c i) ^ 2
    --> ps : ∀ i < n + 1, 0 < N i
    --> hp : ∀ i < n + 1, p i = (√(N i))⁻¹ • (c i - ∑ j ∈ range i, (ip (p j)) (c i) • p j)
    --> ⊢ ∀ i < n + 1, ∀ j < n + 1, (ip (p i)) (p j) = if i = j then 1 else 0
    have ih := ih (fun i h => hN i (by omega)) (fun i h => ps i (by omega)) fun i h => hp i (by omega)
    --> ih : ∀ i < n, ∀ j < n, (ip (p i)) (p j) = if i = j then 1 else 0
    have e := hp n (by omega); have P := ps n (by omega)
    --> e : p n = (√(N n))⁻¹ • (c n - ∑ j ∈ range n, (ip (p j)) (c n) • p j);  P : 0 < N n
    have a j (h : j < n) : ip (p j) (p n) = 0 := by
      rw [e]; simp only [map_smul, map_sub, map_sum]; rw [sum_congr rfl fun k o => by rw [ih j h k (mem_range.1 o)]]; /-> ⊢ (√(N n))⁻¹ • ((ip (p j)) (c n) - ∑ k ∈ range n, (ip (p k)) (c n) • if j = k then 1 else 0) = 0 -/ simp [h]
    have u : ip (c n) (p n) = (√(N n))⁻¹*N n := by rw [e, map_smul]; congr 1; /-> ⊢ (ip (c n)) (c n - ∑ j ∈ range n, (ip (p j)) (c n) • p j) = N n -/ simp [hN n, ip_c (c n) (p _), sq]
    have b : ip (p n) (p n) = 1 := by
      nth_rw 1 [e]; simp only [map_smul, map_sub, map_sum, LinearMap.smul_apply, LinearMap.sub_apply, LinearMap.sum_apply, u]
      --> ⊢ (√(N n))⁻¹ • ((√(N n))⁻¹ * N n - ∑ x ∈ range n, (ip (p x)) (c n) • (ip (p x)) (p n)) = 1
      rw [sum_eq_zero fun k o => by simp [a k (mem_range.1 o)]]; simp; field_simp; /-> ⊢ N n = √(N n) ^ 2 -/ rw [sq_sqrt P.le]
    intro i hi j hj
    --> i : ℕ;  hi : i < n + 1;  j : ℕ;  hj : j < n + 1
    rcases Nat.lt_succ_iff_lt_or_eq.1 hi with x|x <;> rcases Nat.lt_succ_iff_lt_or_eq.1 hj with y|y
    --> x : i < n;  y : j < n
    · exact ih i x j y
    --> x : i < n;  y : j = n
    · simp [y, a i x, x.ne]
    --> x : i = n;  y : j < n
    · simp [x, ip_c (p n), a j y, y.ne']
    --> x : i = n;  y : j = n
    · simp [x,y,b]
end
open Numerics
lemma pos_p (x) : 0 < Numerics.pos x := lt_max_of_lt_right (by norm_num)
lemma smul' (a b : ℕ) (f : ℕ → ℝ) : ∑ m ∈ range (a*b), f m = ∑ i ∈ range a, ∑ j ∈ range b, f (i*b+j) := by
  induction a with
  | zero => simp
  | succ a ih => rw [Nat.succ_mul, sum_range_add, ih, sum_range_succ]
lemma scut {M} [AddCommGroup M] [Module ℝ M] (a b : ℕ) (c : ℕ → ℝ) (f : ℕ → M) : ∑ m ∈ range (a+b), (if m < a then c m else 0) • f m = ∑ m ∈ range a, c m • f m := by
  rw [sum_range_add, sum_congr rfl fun m h => by rw [if_pos (mem_range.1 h)]]; /-> ⊢ ∑ m ∈ range a, c m • f m + ∑ x ∈ range b, (if a + x < a then c (a + x) else 0) • f (a + x) = ∑ m ∈ range a, c m • f m -/ simp
lemma scut' (a b : ℕ) (c f : ℕ → ℝ) : ∑ m ∈ range (a+b), (if m < a then c m else 0)*f m = ∑ m ∈ range a, c m*f m := scut a b c f
lemma lcl (B : Bi) (n g c f) : B (lc n g c) f = ∑ m ∈ range n, c m*B (g m) f := by simp [lc]
lemma lcr (B : Bi) (n g c f) : B f (lc n g c) = ∑ m ∈ range n, c m*B f (g m) := by simp [lc]
lemma lcb (B : Bi) (n g c d) : B (lc n g c) (lc n g d) = ∑ i ∈ range n, ∑ j ∈ range n, c i*B (g i) (g j)*d j := bsum ..
lemma lca (n g c x) : lc n g c x = ∑ m ∈ range n, c m*g m x := by simp [lc]
lemma lcmp (L : S →ₗ[ℝ] S) (n g c) : L (lc n g c) = lc n (fun m => L (g m)) c := by simp [lc]
lemma ml_c (f g) : ml f g = ml g f := by ext; simp [mul_comm]
lemma nsq3 (p q : Space) : ‖p-q‖^2 = sq3 (p 0-q 0) (p 1-q 1) (p 2-q 2) := by rw [nsq]; simp [sq3,sq]
lemma mm (f : ℕ → ℕ → ℝ) (h : ∀ a b, f a b = f b a) (a b) : (if min a b ≤ max a b then f (max a b) (min a b) else 0) = f a b := by
  rcases le_total a b with o|o <;> simp [o, h a b]
lemma nrep (Zc : ℕ → ℝ) (P : ℕ → Space) : nuclearRepulsion (nucs Zc P) = ∑ a ∈ range 10, ∑ b ∈ range a, Zc a*Zc b/√(‖P b-P a‖^2) := by
  simp only [sqrt_sq (norm_nonneg _), nucs, List.range_succ, List.range_zero, List.nil_append, List.cons_append, List.map, nuclearRepulsion, List.sum_cons, List.sum_nil, sum_range_succ, sum_range_zero]; ring
def vv (s : ℝ) := exp (-(gam*s))*(vc 0+∑ i ∈ range nv, vc (i+1)*exp (-(va (i+1)*s)))
lemma vv_c : Continuous vv := by unfold vv; /-> ⊢ Continuous fun s => rexp (-(gam * s)) * (vc 0 + ∑ i ∈ range nv, vc (i + 1) * rexp (-(va (i + 1) * s))) -/ fun_prop
lemma va_n (i) : 0 ≤ va i := abs_nonneg _
lemma wa_n (i) : 0 ≤ wa i := abs_nonneg _
lemma sl_p (l i) : 0 < sl l i := pos_p _
lemma v0_p : 0 < v0 := pos_p _
lemma vv_n (h : Facts) (s) (p : 0 ≤ s) : 0 ≤ vv s :=
  mul_nonneg (exp_pos _).le ((Dec.sum nv fun i => (CM.e (va_n (i+1))).d (vc (i+1))).go (vc 0) (ng 2) (gr 2) h.1 s p)
lemma vv_w (h : Facts) (s) (p : 0 ≤ s) : 1 ≤ vv s*∑ l ∈ range (nw+1), wc l*exp (-(wt l*s)) := by
  have := (((Dec.sum nw fun j => .sum nv fun i => (CM.e (add_nonneg (va_n (i+1)) (wa_n (j+1)))).d (vc (i+1)*wc (j+1))).add
    (.sum nv fun i => (CM.e (va_n (i+1))).d (vc (i+1)*wc 0))).add (.sum nw fun j => (CM.e (wa_n (j+1))).d (vc 0*wc (j+1)))).go (vc 0*wc 0-1) (ng 2) (gr 2) h.2.1 s p
  --> this : 0 ≤ vc 0 * wc 0 - 1 + (∑ i ∈ range nw, ∑ i_1 ∈ range nv, vc (i_1 + 1) * wc (i + 1) * rexp (-((va (i_1 + 1) + wa (i + 1)) * s)) + ∑ i ∈ range nv, vc (i + 1) * wc 0 * rexp (-(va (i + 1) * s)) + ∑ i ∈ range nw, vc 0 * wc (i + 1) * rexp (-(wa (i + 1) * s)))
  have e : exp (-(gam*s))*∑ l ∈ range (nw+1), wc l*exp (-(wt l*s)) = ∑ j ∈ range nw, wc (j+1)*exp (-(wa (j+1)*s))+wc 0 := by
    rw [mul_sum]; simp only [mul_left_comm (exp _), ← exp_add]; /-> ⊢ ∑ x ∈ range (nw + 1), wc x * rexp (-(gam * s) + -(wt x * s)) = … -/ simp [sum_range_succ', wt, sub_mul, sub_eq_add_neg, add_mul]
  simp only [add_mul, neg_add, exp_add, show ∀ a b c d, vc a*wc b*(exp c*exp d) = vc a*exp c*(wc b*exp d) from fun _ _ _ _ => by ring] at this
  --> this : 0 ≤ vc 0 * wc 0 - 1 + (∑ x ∈ range nw, ∑ x_1 ∈ range nv, vc (x_1 + 1) * rexp (-(va (x_1 + 1) * s)) * (wc (x + 1) * rexp (-(wa (x + 1) * s))) + … + …)
  simp only [mul_right_comm (vc (_+1)) (wc 0), mul_assoc (vc 0), ← sum_mul, ← mul_sum] at this
  --> this : 0 ≤ vc 0 * wc 0 - 1 + ((∑ i ∈ range nv, vc (i + 1) * rexp (-(va (i + 1) * s))) * ∑ i ∈ range nw, wc (i + 1) * rexp (-(wa (i + 1) * s)) + (∑ i ∈ range nv, vc (i + 1) * rexp (-(va (i + 1) * s))) * wc 0 + vc 0 * ∑ i ∈ range nw, wc (i + 1) * rexp (-(wa (i + 1) * s)))
  rw [vv, mul_right_comm, e]; /-> ⊢ 1 ≤ (∑ j ∈ range nw, wc (j + 1) * rexp (-(wa (j + 1) * s)) + wc 0) * (vc 0 + ∑ i ∈ range nv, vc (i + 1) * rexp (-(va (i + 1) * s))) -/ linarith
lemma vv_p (h : Facts) : ∀ l < nL, ∀ k < l+1, ∀ s, 0 ≤ s → ∑ i ∈ range 3, ∑ j ∈ range 3, sh i*sh j*KK (sl l i+sl k j) s+vv s ≤ de+KK v0 s := by
  intro l a k b s p
  --> l : ℕ;  a : l < nL;  k : ℕ;  b : k < l + 1;  s : ℝ;  p : 0 ≤ s
  have g : 0 ≤ gam := abs_nonneg _
  have := (((((CM.k v0_p).d 1).add (.sum 3 fun i => .sum 3 fun j => (CM.k (add_pos (sl_p l i) (sl_p k j))).d (-(sh i*sh j)))).add
    (.sum nv fun i => (CM.e (add_nonneg g (va_n (i+1)))).d (-vc (i+1)))).add ((CM.e g).d (-vc 0))).go de (ng 1) (gr 1) (h.2.2.1 l a k b) s p
  --> this : 0 ≤ de + (1 * KK v0 s + ∑ i ∈ range 3, ∑ i_1 ∈ range 3, -(sh i * sh i_1) * KK (sl l i + sl k i_1) s + ∑ i ∈ range nv, -vc (i + 1) * rexp (-((gam + va (i + 1)) * s)) + -vc 0 * rexp (-(gam * s)))
  simp only [neg_mul, sum_neg_distrib, add_mul, neg_add, exp_add, mul_left_comm (vc _), ← mul_sum] at this
  --> this : 0 ≤ de + (1 * KK v0 s + -∑ x ∈ range 3, ∑ x_1 ∈ range 3, sh x * sh x_1 * KK (sl l x + sl k x_1) s + -(rexp (-(gam * s)) * ∑ i ∈ range nv, vc (i + 1) * rexp (-(va (i + 1) * s))) + -(vc 0 * rexp (-(gam * s))))
  unfold vv; /-> ⊢ … + rexp (-(gam * s)) * (vc 0 + ∑ i ∈ range nv, vc (i + 1) * rexp (-(va (i + 1) * s))) ≤ de + KK v0 s -/ linarith
lemma tree0 (n : ℕ → ℕ) (L : ℕ) (g : ℕ → ℕ → Ga) (c : ℕ → ℕ → ℝ) (c0 : ℕ → ℝ) (ty ch : ℕ → ℕ) (T : ℕ → ℕ → ℝ → ℝ → ℝ → ℝ → ℝ → ℝ → ℕ)
    (hT : ∀ d i x y z u v w, T d i x y z u v w = if d=0 then 1 else
      if ty i=0 then T (d-1) (ch i) (x-u/2) y z (u/2) v w+T (d-1) (ch i+1) (x+u/2) y z (u/2) v w else
      if ty i=1 then T (d-1) (ch i) x (y-v/2) z u (v/2) w+T (d-1) (ch i+1) x (y+v/2) z u (v/2) w else
      if ty i=2 then T (d-1) (ch i) x y (z-w/2) u v (w/2)+T (d-1) (ch i+1) x y (z+w/2) u v (w/2) else
      if ty i-3 < L ∧ 0 ≤ c0 (ty i-3)+cell (n (ty i-3)) (g (ty i-3)) (c (ty i-3)) x y z u v w then 0 else 1)
    (H : (∀ i < 8, T 200 i (if i%2=0 then -512 else 512) (if i/2%2=0 then -512 else 512) (if i/4=0 then -512 else 512) 512 512 512 = 0) ∧
      (∀ m < n (L-1), |(g (L-1) m).x| ≤ 24 ∧ |(g (L-1) m).y| ≤ 24 ∧ |(g (L-1) m).z| ≤ 24) ∧ 0 < L ∧ ∑ m ∈ range (n (L-1)), |c (L-1) m| * exp (-((g (L-1) m).a*1000000)) ≤ c0 (L-1)) (p : Space) :
    ∃ l < L, 0 ≤ c0 l+∑ m ∈ range (n l), c l m*(g l m).s p := by
  by_contra N
  --> N : ¬∃ l < L, 0 ≤ c0 l + ∑ m ∈ range (n l), c l m * (g l m).s p  ⊢ False
  have K d : ∀ i x y z u v w, T d i x y z u v w = 0 → |p 0-x| ≤ u → |p 1-y| ≤ v → |p 2-z| ≤ w → False := by
    induction d with
    --> ⊢ ∀ (i : ℕ) (x y z u v w : ℝ), T 0 i x y z u v w = 0 → …
    | zero => intro i x y z u v w h; rw [hT] at h; simp at h
    | succ d ih =>
      --> ih : ∀ (i : ℕ) (x y z u v w : ℝ), T d i x y z u v w = 0 → |p.ofLp 0 - x| ≤ u → |p.ofLp 1 - y| ≤ v → |p.ofLp 2 - z| ≤ w → False
      --> ⊢ ∀ (i : ℕ) (x y z u v w : ℝ), T (d + 1) i x y z u v w = 0 → …
      intro i x y z u v w h a b e
      --> i : ℕ;  x y z u v w : ℝ;  h : T (d + 1) i x y z u v w = 0;  a : |p.ofLp 0 - x| ≤ u
      --> b : |p.ofLp 1 - y| ≤ v;  e : |p.ofLp 2 - z| ≤ w
      rw [hT, if_neg (by omega), Nat.add_sub_cancel] at h
      split_ifs at h with _ _ _ k <;> try rw [Nat.add_eq_zero_iff] at h
      --> _ : ty i = 0
      --> h : T d (ch i) (x - u / 2) y z (u / 2) v w = 0 ∧ T d (ch i + 1) (x + u / 2) y z (u / 2) v w = 0
      · exact (half a).elim (ih _ _ _ _ _ _ _ h.1 · b e) (ih _ _ _ _ _ _ _ h.2 · b e)
      --> _✝ : ¬ty i = 0;  _ : ty i = 1
      --> h : T d (ch i) x (y - v / 2) z u (v / 2) w = 0 ∧ T d (ch i + 1) x (y + v / 2) z u (v / 2) w = 0
      · exact (half b).elim (ih _ _ _ _ _ _ _ h.1 a · e) (ih _ _ _ _ _ _ _ h.2 a · e)
      --> _✝¹ : ¬ty i = 0;  _✝ : ¬ty i = 1;  _ : ty i = 2
      --> h : T d (ch i) x y (z - w / 2) u v (w / 2) = 0 ∧ T d (ch i + 1) x y (z + w / 2) u v (w / 2) = 0
      · exact (half e).elim (ih _ _ _ _ _ _ _ h.1 a b) (ih _ _ _ _ _ _ _ h.2 a b)
      --> _✝¹ : ¬ty i = 0;  _✝ : ¬ty i = 1;  _ : ¬ty i = 2
      --> k : ty i - 3 < L ∧ 0 ≤ c0 (ty i - 3) + cell (n (ty i - 3)) (g (ty i - 3)) (c (ty i - 3)) x y z u v w
      --> h : 0 = 0
      · exact N ⟨_, k.1, by linarith [k.2, cell_le (n (ty i-3)) (g (ty i-3)) (c (ty i-3)) _ _ _ _ _ _ p a b e]⟩
  obtain ⟨A,B,C,E⟩ := H
  --> A : ∀ i < 8, T 200 i (if i % 2 = 0 then -512 else 512) (if i / 2 % 2 = 0 then -512 else 512) (if i / 4 = 0 then -512 else 512) 512 512 512 = 0
  --> B : ∀ m < n (L - 1), |(g (L - 1) m).x| ≤ 24 ∧ |(g (L - 1) m).y| ≤ 24 ∧ |(g (L - 1) m).z| ≤ 24
  --> C : 0 < L
  --> E : ∑ m ∈ range (n (L - 1)), |c (L - 1) m| * rexp (-((g (L - 1) m).a * 1000000)) ≤ c0 (L - 1)
  by_cases h : ∀ k, |p k| ≤ 1024
  --> h : ∀ (k : Fin 3), |p.ofLp k| ≤ 1024
  · have s k : ∃ i : ℕ, i < 2 ∧ |p k-if i=0 then -512 else 512| ≤ 512 := by
      rcases half (x := 0) (by simpa using h k : |p k-0| ≤ 1024) with a|a <;> [use 0;use 1] <;> norm_num at a ⊢ <;> exact a
    obtain ⟨i,_,a⟩ := s 0; obtain ⟨j,_,b⟩ := s 1; obtain ⟨k,_,e⟩ := s 2
    --> i : ℕ;  left✝² : i < 2;  a : |p.ofLp 0 - if i = 0 then -512 else 512| ≤ 512;  j : ℕ;  left✝¹ : j < 2
    --> b : |p.ofLp 1 - if j = 0 then -512 else 512| ≤ 512;  k : ℕ;  left✝ : k < 2
    --> e : |p.ofLp 2 - if k = 0 then -512 else 512| ≤ 512
    obtain ⟨m,h,rfl,rfl,rfl⟩ : ∃ m < 8, m%2=i ∧ m/2%2=j ∧ m/4=k := ⟨i+2*j+4*k, by omega⟩
    exact K _ _ _ _ _ _ _ _ (A m h) a b e
  --> h : ¬∀ (k : Fin 3), |p.ofLp k| ≤ 1024
  push Not at h; obtain ⟨k,h⟩ := h
  --> k : Fin 3;  h : 1024 < |p.ofLp k|
  refine N ⟨L-1, by omega, le_trans ?_ (add_le_add E le_rfl)⟩
  --> ⊢ 0 ≤ ∑ m ∈ range (n (L - 1)), |c (L - 1) m| * rexp (-((g (L - 1) m).a * 1000000)) + ∑ m ∈ range (n (L - 1)), c (L - 1) m * (g (L - 1) m).s p
  rw [← sum_add_distrib]; refine sum_nonneg fun m hm => ?_
  --> m : ℕ;  hm : m ∈ range (n (L - 1))
  --> ⊢ 0 ≤ |c (L - 1) m| * rexp (-((g (L - 1) m).a * 1000000)) + c (L - 1) m * (g (L - 1) m).s p
  have b : |(g (L-1) m).P k| ≤ 24 := by have := B m (mem_range.1 hm); fin_cases k; /-> this : |(g (L - 1) m).x| ≤ 24 ∧ |(g (L - 1) m).y| ≤ 24 ∧ |(g (L - 1) m).z| ≤ 24;  h : 1024 < |p.ofLp ((fun i => i) ⟨0, ⋯⟩)|  ⊢ |(g (L - 1) m).P.ofLp ((fun i => i) ⟨0, ⋯⟩)| ≤ 24 -/ exacts [this.1,this.2.1,this.2.2]
  have a : |p k-(g (L-1) m).P k| ≤ ‖p-(g (L-1) m).P‖ := PiLp.norm_apply_le (p-(g (L-1) m).P) k
  have e : 1000 ≤ ‖p-(g (L-1) m).P‖ := by linarith [abs_sub_abs_le_abs_sub (p k) ((g (L-1) m).P k)]
  have : gf (g (L-1) m).a (g (L-1) m).P p ≤ exp (-((g (L-1) m).a*1000000)) := (CM.e (g (L-1) m).h.le).a _ _ (by norm_num) (by nlinarith)
  rw [Ga.ap]; /-> ⊢ 0 ≤ |c (L - 1) m| * rexp (-((g (L - 1) m).a * 1000000)) + c (L - 1) m * gf (g (L - 1) m).a (g (L - 1) m).P p -/ linarith [mul_le_mul_of_nonneg_left this (abs_nonneg (c (L-1) m)), mul_le_mul_of_nonneg_right (neg_abs_le (c (L-1) m)) (gf_pos (g (L-1) m).a (g (L-1) m).P p).le]
lemma sub {n L : ℕ} {len : ℕ → ℕ} {ix : ℕ → ℕ → ℕ} {c : ℕ → ℕ → ℝ} {c0 : ℕ → ℝ} (g : ℕ → Ga) (p : Space)
    (H : ∀ l < L, (∀ i < len l, ix l i < n) ∧ ∀ m < n, (∑ i ∈ range (len l), if ix l i=m then 1 else 0) = 1 ∨ (∑ i ∈ range (len l), if ix l i=m then 1 else 0) = 0 ∧ 0 ≤ c l m)
    (h : ∃ l < L, 0 ≤ c0 l+∑ i ∈ range (len l), c l (ix l i)*(g (ix l i)).s p) : ∃ l < L, 0 ≤ c0 l+∑ m ∈ range n, c l m*(g m).s p := by
  obtain ⟨l,a,h⟩ := h; obtain ⟨u,v⟩ := H l a
  --> l : ℕ;  a : l < L;  h : 0 ≤ c0 l + ∑ i ∈ range (len l), c l (ix l i) * (g (ix l i)).s p
  --> u : ∀ i < len l, ix l i < n
  --> v : ∀ m < n, (∑ i ∈ range (len l), if ix l i = m then 1 else 0) = 1 ∨ (∑ i ∈ range (len l), if ix l i = m then 1 else 0) = 0 ∧ 0 ≤ c l m
  refine ⟨l,a,h.trans (add_le_add le_rfl ?_)⟩
  --> ⊢ ∑ i ∈ range (len l), c l (ix l i) * (g (ix l i)).s p ≤ ∑ m ∈ range n, c l m * (g m).s p
  rw [← sum_fiberwise_of_maps_to' (g := ix l) (t := range n) (by simpa using u) fun m => c l m*(g m).s p]
  --> ⊢ ∑ j ∈ range n, ∑ i ∈ range (len l) with ix l i = j, c l j * (g j).s p ≤ ∑ m ∈ range n, c l m * (g m).s p
  refine sum_le_sum fun m o => ?_
  --> m : ℕ;  o : m ∈ range n  ⊢ ∑ i ∈ range (len l) with ix l i = m, c l m * (g m).s p ≤ c l m * (g m).s p
  rw [sum_const, card_filter]
  --> ⊢ (∑ i ∈ range (len l), if ix l i = m then 1 else 0) • (c l m * (g m).s p) ≤ c l m * (g m).s p
  rcases v m (mem_range.1 o) with e|⟨e,z⟩ <;> rw [e]
  --> e : (∑ i ∈ range (len l), if ix l i = m then 1 else 0) = 1
  --> ⊢ 1 • (c l m * (g m).s p) ≤ c l m * (g m).s p
  · simp
  --> e : (∑ i ∈ range (len l), if ix l i = m then 1 else 0) = 0;  z : 0 ≤ c l m
  --> ⊢ 0 • (c l m * (g m).s p) ≤ c l m * (g m).s p
  · rw [zero_smul, Ga.ap]; /-> ⊢ 0 ≤ c l m * gf (g m).a (g m).P p -/ exact mul_nonneg z (gf_pos ..).le
lemma proj2 (n) (p L : ℕ → S) (H : Numerics.psd n fun i j => (if i=j then -1 else 0)- -ip (p j) (L i)) (f : S) :
    ∃ (c : ℕ → ℝ) (q : S), f = ∑ j ∈ range n, c j • p j+q ∧ ∀ j < n, ip (L j) q = 0 := by
  let M := Matrix.mulVecLin (Matrix.of fun i j : Fin n => ip (p j) (L i))
  have e c (i : Fin n) : M c i = ∑ j : Fin n, ip (p j) (L i)*c j := rfl
  have inj : Injective M := by
    rw [injective_iff_map_eq_zero]; intro c h
    --> c : Fin n → ℝ;  h : M c = 0  ⊢ c = 0
    have := psd_d H fun j => if h : j < n then c ⟨j,h⟩ else 0
    --> this : (∑ i ∈ range n, ∑ j ∈ range n, (if h : i < n then c ⟨i, h⟩ else 0) * -(ip (p j)) (L i) * if h : j < n then c ⟨j, h⟩ else 0) ≤ ∑ i ∈ range n, -1 * (if h : i < n then c ⟨i, h⟩ else 0) ^ 2
    simp [sum_range, mul_assoc, ← mul_sum, ← e, h] at this
    --> this : ∑ x, c x ^ 2 ≤ 0
    funext i; /-> i : Fin n  ⊢ c i = 0 i -/ exact (sq_nonpos_iff _).1 ((single_le_sum (fun j _ => sq_nonneg (c j)) (mem_univ i)).trans this)
  obtain ⟨c,h⟩ := LinearMap.surjective_of_injective inj fun i => ip (L i) f
  --> c : Fin n → ℝ;  h : M c = fun i => (ip (L ↑i)) f
  refine ⟨fun j => if h : j < n then c ⟨j,h⟩ else 0, _, (add_sub_cancel _ _).symm, fun j hj => ?_⟩
  --> j : ℕ;  hj : j < n
  --> ⊢ (ip (L j)) (f - ∑ j ∈ range n, (fun j => if h : j < n then c ⟨j, h⟩ else 0) j • p j) = 0
  have := congrFun h ⟨j,hj⟩; rw [e] at this; dsimp only at this
  --> this : ∑ j_1, (ip (p ↑j_1)) (L j) * c j_1 = (ip (L j)) f
  simp [sum_range, ← this, ip_c (L j) (p _), mul_comm]
lemma oneb2 (h : Bi) (sy : ∀ f g, h f g = h g f) (n k) (p L r z X : ℕ → S) (mu e : ℝ) (he : 0 < e)
    (hX : Numerics.psd n fun i j => (if i=j then -1 else 0)- -ip (p j) (L i))
    (hr : ∀ j q, h (p j) q-mu*ip (p j) q+∑ l ∈ range k, ip (X l) (p j)*ip (X l) q = ip (r j) q+ip (z j) q)
    (hq : ∀ q, (∀ j < n, ip (L j) q = 0) → ∑ j ∈ range n, ip (z j) q^2+(mu+e)*ip q q ≤ h q q)
    (H : Numerics.psd n fun i j => (if i=j then -1 else 0)-(mu*ip (p i) (p j)+1/e*ip (r i) (r j)-h (p i) (p j)-∑ l ∈ range k, ip (X l) (p i)*ip (X l) (p j))) (f) :
    mu*ip f f ≤ h f f+∑ l ∈ range k, ip (X l) f^2 := by
  obtain ⟨c,q,rfl,o⟩ := proj2 n p L hX f
  --> c : ℕ → ℝ;  q : S;  o : ∀ j < n, (ip (L j)) q = 0
  --> ⊢ mu * (ip (∑ j ∈ range n, c j • p j + q)) (∑ j ∈ range n, c j • p j + q) ≤ (h (∑ j ∈ range n, c j • p j + q)) (∑ j ∈ range n, c j • p j + q) + ∑ l ∈ range k, (ip (X l)) (∑ j ∈ range n, c j • p j + q) ^ 2
  let B : Bi := ∑ l ∈ range k, (ip (X l)).smulRight (ip (X l))
  have hB f g : ∑ l ∈ range k, ip (X l) f*ip (X l) g = B f g := by simp [B]
  have A := psd_d H c
  --> A : ∑ i ∈ range n, ∑ j ∈ range n, c i * (mu * (ip (p i)) (p j) + 1 / e * (ip (r i)) (r j) - (h (p i)) (p j) - ∑ l ∈ range k, (ip (X l)) (p i) * (ip (X l)) (p j)) * c j ≤ ∑ i ∈ range n, -1 * c i ^ 2
  simp only [hB, mul_sub, sub_mul, mul_add, add_mul, sum_sub_distrib, sum_add_distrib, mul_left_comm (c _) mu, mul_left_comm (c _) (1/e), mul_assoc mu, mul_assoc (1/e), ← mul_sum, ← bsum] at A
  --> A : mu * (ip (∑ i ∈ range n, c i • p i)) (∑ i ∈ range n, c i • p i) + 1 / e * (ip (∑ i ∈ range n, c i • r i)) (∑ i ∈ range n, c i • r i) - (h (∑ i ∈ range n, c i • p i)) (∑ i ∈ range n, c i • p i) - (B (∑ i ∈ range n, c i • p i)) (∑ i ∈ range n, c i • p i) ≤ -1 * ∑ i ∈ range n, c i ^ 2
  have a : (h-mu•ip+B) (∑ j ∈ range n, c j • p j) q = ip (∑ j ∈ range n, c j • r j) q+∑ j ∈ range n, c j*ip (z j) q := by
    have e j : (h-mu•ip+B) (p j) q = ip (r j) q+ip (z j) q := by rw [← hr,hB]; /-> ⊢ ((h - mu • ip + B) (p j)) q = (h (p j)) q - mu * (ip (p j)) q + (B (p j)) q -/ rfl
    generalize h-mu•ip+B = W at e
    --> W : Bi;  e : ∀ (j : ℕ), (W (p j)) q = (ip (r j)) q + (ip (z j)) q
    --> ⊢ (W (∑ j ∈ range n, c j • p j)) q = (ip (∑ j ∈ range n, c j • r j)) q + ∑ j ∈ range n, c j * (ip (z j)) q
    simp [e, mul_add, sum_add_distrib]
  have b : 0 ≤ B q q := by rw [← hB]; /-> ⊢ 0 ≤ ∑ l ∈ range k, (ip (X l)) q * (ip (X l)) q -/ exact sum_nonneg fun _ _ => mul_self_nonneg _
  generalize ∑ j ∈ range n, c j • p j = P at *; generalize ∑ j ∈ range n, c j • r j = R at *
  --> P R : S;  A : mu * (ip P) P + 1 / e * (ip R) R - (h P) P - (B P) P ≤ -1 * ∑ i ∈ range n, c i ^ 2
  --> a : ((h - mu • ip + B) P) q = (ip R) q + ∑ j ∈ range n, c j * (ip (z j)) q
  --> ⊢ mu * (ip (P + q)) (P + q) ≤ (h (P + q)) (P + q) + ∑ l ∈ range k, (ip (X l)) (P + q) ^ 2
  have u : 0 ≤ 1/e*ip R R+2*ip R q+e*ip q q := (div_nonneg (ip_n (R+e•q)) he.le).trans_eq (by simp [ip_c q R]; field_simp; ring)
  have v : 0 ≤ ∑ j ∈ range n, (c j+ip (z j) q)^2 := by positivity
  simp only [add_sq, sum_add_distrib, mul_assoc, ← mul_sum] at v
  --> v : 0 ≤ ∑ x ∈ range n, c x ^ 2 + 2 * ∑ i ∈ range n, c i * (ip (z i)) q + ∑ x ∈ range n, (ip (z x)) q ^ 2
  have w : B q P = B P q := by simp only [← hB, mul_comm]
  simp only [sq, hB]
  --> ⊢ mu * (ip (P + q)) (P + q) ≤ (h (P + q)) (P + q) + (B (P + q)) (P + q)
  simp only [map_add, LinearMap.add_apply, LinearMap.sub_apply, LinearMap.smul_apply, smul_eq_mul, ip_c q P, sy q P] at a ⊢
  --> a : (h P) q - mu * (ip P) q + (B P) q = (ip R) q + ∑ j ∈ range n, c j * (ip (z j)) q
  --> ⊢ mu * ((ip P) P + (ip P) q + ((ip P) q + (ip q) q)) ≤ (h P) P + (h P) q + ((h P) q + (h q) q) + ((B P) P + (B q) P + ((B P) q + (B q) q))
  linarith [hq q o]
def G_A (m : ℕ) : Ga := ⟨ga_A m, gx_A m, gy_A m, gz_A m, pos_p _⟩
def g_A (m : ℕ) : S := (G_A m).s
def P_A (a : ℕ) : Space := !₂[Rx_A a, Ry_A a, Rz_A a]
def V_A : S := lc K2_A (fun m => g_A (nd_A+m)) cv_A
def f_A (l : ℕ) : S := lc nd_A g_A (FA_A l)
def p_A (j : ℕ) : S := lc nb_A g_A (pc_A j)
def y_A (j : ℕ) : S := lc np_A g_A (yc_A j)
def z_A (j : ℕ) : S := lc np_A g_A (zc_A j)
def l_A (j : ℕ) : S := lc np_A g_A (lc_A j)
def x_A (l : ℕ) : S := lc n0_A p_A (Ec_A l)
def H_A : S →ₗ[ℝ] S := ka_A • La+ml V_A
def B_A : Bi := BB ns_A (dp_A 5) sc_A st_A fun _ => pos_p _
def r_A (n : ℕ) : S := lc (rl_A n) (fun i => g_A (rs_A n+i)) (rc_A n)
def h_A : Bi := ip ∘ₗ H_A+∑ l ∈ range nF_A, sg_A l • (ip (f_A l)).smulRight (ip (f_A l))
lemma hap_A (f g) : h_A f g = ip (H_A f) g+∑ l ∈ range nF_A, sg_A l*(ip (f_A l) f*ip (f_A l) g) := by simp [h_A]
lemma Hap_A (f g) : ip (H_A f) g = ka_A*dd f g+ip (ml V_A f) g := by simp [H_A,dd]
lemma geo_A : geometryA = nucs Zc_A P_A := by rfl
lemma Zn_A (a) : 0 ≤ Zc_A a := by unfold Zc_A; /-> ⊢ 0 ≤ if a = 0 then 5 else if a = 1 then 7 else if a = 2 then 6 else if a = 3 then 6 else if a = 4 then 7 else if a = 5 then 1 else if a = 6 then 1 else if a = 7 then 1 else if a = 8 then 1 else if a = 9 then 1 else 0 -/ positivity
lemma eOV_A (i j) : ip (g_A i) (g_A j) = OV_A i j := Ga.ip _ _
lemma edR_A (p : Space) (a) : ‖p-P_A a‖^2 = dR_A (p 0) (p 1) (p 2) a := nsq3 _ _
lemma eEn_A : nuclearRepulsion (nucs Zc_A P_A) = En_A := by rw [nrep]; simp only [edR_A]; /-> ⊢ ∑ x ∈ range 10, ∑ x_1 ∈ range x, Zc_A x * Zc_A x_1 / √(dR_A ((P_A x_1).ofLp 0) ((P_A x_1).ofLp 1) ((P_A x_1).ofLp 2) x) = En_A -/ rfl
lemma ePS_A (j m) : ip (p_A j) (g_A m) = PS_A j m := by simp only [p_A,lcl,eOV_A,PS_A]
lemma eYS_A (j m) : ip (y_A j) (g_A m) = YS_A j m := by simp only [y_A,lcl,eOV_A,YS_A]
lemma ePF_A (j l) : ip (f_A l) (p_A j) = PF_A j l := by rw [ip_c]; /-> ⊢ (ip (p_A j)) (f_A l) = PF_A j l -/ simp only [f_A,lcr,ePS_A,PF_A]
lemma ePP_A (i j) : ip (p_A i) (p_A j) = PP_A i j := by rw [p_A.eq_1 j]; /-> ⊢ (ip (p_A i)) (lc nb_A g_A (pc_A j)) = PP_A i j -/ simp only [lcr,ePS_A,PP_A]
lemma eXP_A (l j) : ip (x_A l) (p_A j) = XP_A l j := by simp only [x_A,lcl,ePP_A,XP_A]
lemma ez_A (j) : z_A j = y_A j+lc nF_A f_A (fun l => sg_A l*PF_A j l)+(lc n0_A x_A (fun l => XP_A l j)-mu_A • p_A j) := by
  have a : np_A = nb_A+(dm_A 1+(K3_A+nf_A)) := add_assoc _ _ _
  have k n m (c : ℕ → ℝ) (d : ℕ → ℕ → ℝ) : lc m (fun l => lc n g_A (d l)) c = lc n g_A fun i => ∑ l ∈ range m, c l*d l i := by
    simp only [lc,smul_sum,sum_smul,smul_smul]; /-> ⊢ ∑ m ∈ range m, ∑ x ∈ range n, (c m * d m x) • g_A x = ∑ x ∈ range n, ∑ i ∈ range m, (c i * d i x) • g_A x -/ rw [sum_comm]
  have x : x_A = fun l => lc nb_A g_A (xc_A l) := funext fun l => k nb_A n0_A (Ec_A l) pc_A
  unfold f_A; rw [x,k,k]
  --> ⊢ z_A j = (y_A j + lc nd_A g_A fun i => ∑ l ∈ range nF_A, sg_A l * PF_A j l * FA_A l i) + ((lc nb_A g_A fun i => ∑ l ∈ range n0_A, XP_A l j * xc_A l i) - mu_A • p_A j)
  simp only [z_A,y_A,p_A,lc,zc_A,add_smul,sum_add_distrib]
  refine congrArg₂ _ (congrArg _ (scut ..)) ?_
  --> ⊢ ∑ x ∈ range np_A, (if x < nb_A then ∑ l ∈ range n0_A, XP_A l j * xc_A l x - mu_A * pc_A j x else 0) • g_A x = ∑ x ∈ range nb_A, (∑ l ∈ range n0_A, XP_A l j * xc_A l x) • g_A x - mu_A • ∑ m ∈ range nb_A, pc_A j m • g_A m
  rw [a,scut]; /-> ⊢ ∑ m ∈ range nb_A, (∑ l ∈ range n0_A, XP_A l j * xc_A l m - mu_A * pc_A j m) • g_A m = … -/ simp only [sub_smul,sum_sub_distrib,mul_smul,smul_sum]
lemma eGm_A (i j) : B_A (g_A i) (g_A j) = Gm_A i j := by
  have e i j : B_A (g_A i) (g_A j) = Gf_A i j := by refine (BB_ap ..).trans (congrArg₂ _ (congrArg _ (eOV_A i j)) (sum_congr rfl fun t _ => congrArg _ ((Ga.bt ..).trans ?_))); rw [NN,inv_eq_one_div]; /-> t : ℕ;  x✝ : t ∈ range ns_A  ⊢ (G_A i).q * (G_A j).q * (rexp (-(1 / (1 / (G_A i).a + st_A t + 1 / (G_A j).a) * (G_A i).d (G_A j))) / (√π * √(1 / (G_A i).a + st_A t + 1 / (G_A j).a)) ^ 3) = qq (ga_A i) * qq (ga_A j) * nn_A (1 / ga_A i + st_A t + 1 / ga_A j) (ds_A i j) -/ rfl
  rw [← mm (fun i j => B_A (g_A i) (g_A j)) (fun _ _ => BB_c ..), e]; /-> ⊢ (if min i j ≤ max i j then Gf_A (max i j) (min i j) else 0) = Gm_A i j -/ rfl
lemma eRG_A (n k) : B_A (r_A n) (r_A k) = RG_A n k := by rw [r_A.eq_1 k,lcr]; /-> ⊢ ∑ m ∈ range (rl_A k), rc_A k m * (B_A (r_A n)) (g_A (rs_A k + m)) = RG_A n k -/ simp only [r_A,lcl,eGm_A,RG_A,RT_A]
lemma eV_A (a f) : ip (ml V_A (g_A a)) f = ∑ k ∈ range K2_A, cv_A k*(uk_A a k*ip ((G_A a).m (G_A (nd_A+k))).s f) := by
  rw [ml_c,V_A,lcmp,lcl]; simp only [g_A,Ga.ml,map_smul]; /-> ⊢ ∑ x ∈ range K2_A, cv_A x * ((G_A a).k (G_A (nd_A + x)) • ip ((G_A a).m (G_A (nd_A + x))).s) f = … -/ rfl
lemma eHG_A (a m) : ip (H_A (g_A a)) (g_A m) = HG_A a m := by
  rw [Hap_A,eV_A,HG_A]; refine congrArg₂ _ (congrArg _ (Ga.dd _ _)) (sum_congr rfl fun k _ => ?_)
  --> k : ℕ;  x✝ : k ∈ range K2_A
  --> ⊢ cv_A k * (uk_A a k * (ip ((G_A a).m (G_A (nd_A + k))).s) (g_A m)) = if cv_A k = zero then 0 else cv_A k * (uk_A a k * (ov (ua_A a k) (ga_A m) (dg2_A (ux_A a k) (uy_A a k) (uz_A a k) m) * p32))
  split_ifs with h; simp [h,zero]; rw [g_A,Ga.ip]; /-> h : ¬cv_A k = zero  ⊢ cv_A k * (uk_A a k * ((G_A a).m (G_A (nd_A + k))).o (G_A m)) = … -/ rfl
lemma eLV_A (a b) : ip (ml V_A (g_A b)) (La (g_A a)) = LV_A a b := by
  have e f g : ip f (La g) = ip (La f) g := (ip_c _ _).trans (dd_c g f)
  rw [eV_A]; simp only [e,g_A,Ga.dd]; /-> ⊢ ∑ x ∈ range K2_A, cv_A x * (uk_A b x * ((G_A b).m (G_A (nd_A + x))).t (G_A a)) = LV_A a b -/ rfl
lemma eV4_A (u : Ga) : ip (ml V_A V_A) u.s = V4_A u.a u.x u.y u.z := by
  have e := lcb (ml.compr₂ (ip.flip u.s)) K2_A (fun m => g_A (nd_A+m)) cv_A cv_A
  --> e : ((ml.compr₂ ((LinearMap.flip ip) u.s)) (lc K2_A (fun m => g_A (nd_A + m)) cv_A)) (lc K2_A (fun m => g_A (nd_A + m)) cv_A) = ∑ i ∈ range K2_A, ∑ j ∈ range K2_A, cv_A i * ((ml.compr₂ ((LinearMap.flip ip) u.s)) (g_A (nd_A + i))) (g_A (nd_A + j)) * cv_A j
  simp only [LinearMap.compr₂_apply, LinearMap.flip_apply] at e; rw [V_A,e]
  --> e : (ip ((ml …) …)) u.s = ∑ i ∈ range K2_A, ∑ j ∈ range K2_A, cv_A i * (ip ((ml (g_A (nd_A + i))) (g_A (nd_A + j)))) u.s * cv_A j
  --> ⊢ ∑ i ∈ range K2_A, ∑ j ∈ range K2_A, cv_A i * (ip ((ml (g_A (nd_A + i))) (g_A (nd_A + j)))) u.s * cv_A j = V4_A u.a u.x u.y u.z
  rw [sym2 _ _ fun a b => by rw [ml_c]; ring]; refine sum_congr rfl fun k _ => sum_congr rfl fun l _ => ?_
  --> k : ℕ;  x✝¹ : k ∈ range K2_A;  l : ℕ;  x✝ : l ∈ range (k + 1)  ⊢ (long)
  by_cases h : on_A k=0 ∨ on_A l=0
  --> h : on_A k = 0 ∨ on_A l = 0  ⊢ (long)
  · rw [if_pos h]
    --> ⊢ (if k = l then 1 else 2) * (cv_A k * (ip ((ml (g_A (nd_A + k))) (g_A (nd_A + l)))) u.s * cv_A l) = 0
    have z k (h : on_A k=0) : cv_A k=0 := by unfold on_A at h; split_ifs at h with e; /-> e : cv_A k = zero;  h : 0 = 0 -/ exact e
    rcases h with h|h <;> simp [z _ h]
  --> h : ¬(on_A k = 0 ∨ on_A l = 0)  ⊢ (long)
  rw [if_neg h]; simp only [g_A,Ga.ml,map_smul,LinearMap.smul_apply,Ga.ip]
  exact (by intros; ring : ∀ w a b k o p : ℝ, w*(a*(k*(o*p))*b) = w*(a*b*k*p)*o) _ _ _ _ _ _
lemma eHH_A (a b) : ip (H_A (g_A a)) (H_A (g_A b)) = HH_A a b := by
  have e f g : ip (ml V_A f) (ml V_A g) = ip (ml V_A V_A) (ml f g) := by simp only [ip_ap,ml_ap,mul_mul_mul_comm (V_A _) (f _)]
  have v : ip (ml V_A (g_A a)) (ml V_A (g_A b)) = VV_A (max a b) (min a b) := by
    rw [← mm (fun a b => ip (ml V_A (g_A a)) (ml V_A (g_A b))) fun _ _ => ip_c _ _, e, g_A, g_A, Ga.ml, map_smul, eV4_A]; /-> ⊢ (if min a b ≤ max a b then (G_A (max a b)).k (G_A (min a b)) • V4_A ((G_A (max a b)).m (G_A (min a b))).a ((G_A (max a b)).m (G_A (min a b))).x ((G_A (max a b)).m (G_A (min a b))).y ((G_A (max a b)).m (G_A (min a b))).z else 0) = VV_A (max a b) (min a b) -/ rfl
  have l : ip (La (g_A a)) (La (g_A b)) = ll (ga_A a) (ga_A b) (ds_A a b) := Ga.ll _ _
  simp [H_A,HH_A,v,l,ip_c (La _) (ml _ _),eLV_A]; /-> ⊢ ka_A * (ka_A * ll (ga_A a) (ga_A b) (ds_A a b) + LV_A a b) + (ka_A * LV_A b a + VV_A (max a b) (min a b)) = ka_A * ka_A * ll (ga_A a) (ga_A b) (ds_A a b) + ka_A * (LV_A a b + LV_A b a) + VV_A (max a b) (min a b) -/ ring
lemma ePH_A (j m) : ip (H_A (p_A j)) (g_A m) = PH_A j m := by simp only [p_A,lcmp,lcl,eHG_A,PH_A]
lemma eRR_A (i j) : ip (H_A (p_A i)-y_A i) (H_A (p_A j)-y_A j) = RR_A i j := by
  have a i j : ip (H_A (p_A i)) (y_A j) = RY_A i j := by simp only [y_A,lcr,ePH_A,RY_A]
  simp only [map_sub,LinearMap.sub_apply,ip_c (y_A i) (H_A _),a]; rw [y_A.eq_1 j]; simp only [p_A,lcmp,lcb]; simp only [lcr,eHH_A,eYS_A,RR_A]; /-> ⊢ ∑ x ∈ range nb_A, ∑ x_1 ∈ range nb_A, pc_A i x * HH_A x x_1 * pc_A j x_1 - RY_A j i - (RY_A i j - ∑ x ∈ range np_A, yc_A j x * YS_A i x) = ∑ x ∈ range nb_A, ∑ x_1 ∈ range nb_A, pc_A i x * HH_A x x_1 * pc_A j x_1 - RY_A i j - RY_A j i + ∑ x ∈ range np_A, yc_A j x * YS_A i x -/ ring
lemma one_A (h : Facts) (f) : mu_A*ip f f ≤ h_A f f+∑ l ∈ range n0_A, ip (x_A l) f^2 := by
  obtain ⟨-,-,-,-,hs,-,tb,tc,-,-,-,⟨hl,hb⟩,hp,-⟩ := h
  --> hs : gr 3 0 = 0 ∧ Cs_A = 0 ∧ Fs_A (-1) (gr 3 (ng 3)) ≤ dp_A 5
  --> hl : psd n0_A fun i j => (if i = j then -1 else 0) - -∑ m ∈ range np_A, lc_A i m * PS_A j m
  --> hb : psd nB_A fun i j => (if i = j then 1 else 0) - (RG_A i j - 2 * ∑ l ∈ range n0_A, Mc_A j l * RU_A i l)
  --> hp : psd n0_A fun i j => (if i = j then -1 else 0) - (mu_A * PP_A i j + 1 / e1_A * RR_A i j - (∑ a ∈ range nb_A, pc_A j a * PH_A i a + ∑ l ∈ range nF_A, sg_A l * (PF_A i l * PF_A j l)) - ∑ l ∈ range n0_A, XP_A l i * XP_A l j)
  refine oneb2 h_A (fun f g => ?_) n0_A n0_A p_A l_A (fun j => H_A (p_A j)-y_A j) z_A x_A mu_A e1_A (pos_p _) (by simp only [l_A,lcr,ePS_A]; exact hl) (fun j q => ?_) (fun q o => ?_) ?_ f
  --> g : S  ⊢ (h_A f) g = (h_A g) f
  · simp only [hap_A,Hap_A,dd_c f,mul_comm (ip _ f)]; congr 2; /-> ⊢ (ip ((ml V_A) f)) g = (ip ((ml V_A) g)) f -/ simp only [ip_ap,ml_ap,mul_right_comm]
  --> j : ℕ;  q : S
  --> ⊢ (h_A (p_A j)) q - mu_A * (ip (p_A j)) q + ∑ l ∈ range n0_A, (ip (x_A l)) (p_A j) * (ip (x_A l)) q = (ip (H_A (p_A j) - y_A j)) q + (ip (z_A j)) q
  · simp [hap_A,ez_A,lcl,ePF_A,eXP_A,mul_assoc]; /-> ⊢ (ip (H_A (p_A j))) q + ∑ x ∈ range nF_A, sg_A x * (PF_A j x * (ip (f_A x)) q) - mu_A * (ip (p_A j)) q + ∑ x ∈ range n0_A, XP_A x j * (ip (x_A x)) q = (ip (H_A (p_A j))) q - (ip (y_A j)) q + ((ip (y_A j)) q + ∑ x ∈ range nF_A, sg_A x * (PF_A j x * (ip (f_A x)) q) + (∑ x ∈ range n0_A, XP_A x j * (ip (x_A x)) q - mu_A * (ip (p_A j)) q)) -/ ring
  swap
  --> ⊢ psd n0_A fun i j => (if i = j then -1 else 0) - (mu_A * (ip (p_A i)) (p_A j) + 1 / e1_A * (ip (H_A (p_A i) - y_A i)) (H_A (p_A j) - y_A j) - (h_A (p_A i)) (p_A j) - ∑ l ∈ range n0_A, (ip (x_A l)) (p_A i) * (ip (x_A l)) (p_A j))
  · simp only [eRR_A,ePP_A,eXP_A,hap_A,ePF_A]
    --> ⊢ psd n0_A fun i j => (if i = j then -1 else 0) - (mu_A * PP_A i j + 1 / e1_A * RR_A i j - ((ip (H_A (p_A i))) (p_A j) + ∑ x ∈ range nF_A, sg_A x * (PF_A i x * PF_A j x)) - ∑ x ∈ range n0_A, XP_A x i * XP_A x j)
    have e i j : ip (H_A (p_A i)) (p_A j) = ∑ a ∈ range nb_A, pc_A j a*PH_A i a := by rw [p_A.eq_1 j]; /-> ⊢ (ip (H_A (p_A i))) (lc nb_A g_A (pc_A j)) = ∑ a ∈ range nb_A, pc_A j a * PH_A i a -/ simp only [lcr,ePH_A]
    simp only [e]; /-> ⊢ psd n0_A fun i j => (if i = j then -1 else 0) - (… - (∑ a ∈ range nb_A, pc_A j a * PH_A i a + …) - …) -/ exact hp
  --> q : S;  o : ∀ j < n0_A, (ip (l_A j)) q = 0
  --> ⊢ ∑ j ∈ range n0_A, (ip (z_A j)) q ^ 2 + (mu_A + e1_A) * (ip q) q ≤ (h_A q) q
  have a0 : 0 ≤ a2_A := abs_nonneg _
  have e0 : 0 < e2_A := pos_p _
  have A := apri K3_A (fun m => G_A (nd_A+m)) pw_A (fun _ => abs_nonneg _) V_A (mu_A+e1_A+e2_A) (ka_A-a2_A) (fun x => by
    --> x : Space  ⊢ mu_A + e1_A + e2_A ≤ V_A x + ∑ m ∈ range K3_A, pw_A m * (G_A (nd_A + m)).s x
    obtain ⟨l,-,h⟩ := sub (fun m => G_A (nd_A+m)) x tb.1 (tree0 lnb_A _ (fun l i => G_A (nd_A+ixb_A l i)) (fun l i => tcb_A l (ixb_A l i)) tzb_A tyb_A chb_A Tb_A (by intros; rw [Tb_A]; rfl) tb.2 x)
    --> l : ℕ;  h : 0 ≤ tzb_A l + ∑ m ∈ range K3_A, tcb_A l m * (G_A (nd_A + m)).s x
    simp only [tcb_A,tzb_A,add_mul,sum_add_distrib,K3_A,scut',V_A,lca,g_A] at h ⊢; linarith) (fun x => by
    --> x : Space  ⊢ ∑ m ∈ range K3_A, pw_A m / (2 * (G_A (nd_A + m)).a) * (G_A (nd_A + m)).s x ≤ ka_A - a2_A
    obtain ⟨l,-,h⟩ := sub (fun m => G_A (nd_A+m)) x tc.1 (tree0 lnc_A _ (fun l i => G_A (nd_A+ixc_A l i)) (fun l i => tcc_A l (ixc_A l i)) tzc_A tyc_A chc_A Tc_A (by intros; rw [Tc_A]; rfl) tc.2 x)
    --> l : ℕ;  h : 0 ≤ tzc_A l + ∑ m ∈ range K3_A, tcc_A l m * (G_A (nd_A + m)).s x
    simp only [tcc_A,tzc_A,neg_mul,sum_neg_distrib] at h; exact le_add_neg_iff_le.1 h) q
  --> A : (mu_A + e1_A + e2_A) * (ip q) q ≤ (ip ((ml V_A) q)) q + (ka_A - a2_A) * (dd q) q + ∑ m ∈ range K3_A, pw_A m / (G_A (nd_A + m)).q * (ip (G_A (nd_A + m)).s) q ^ 2
  have rp j : l_A j = r_A (nB_A+j) := by
    have a : ¬ nB_A+j < K3_A := by unfold nB_A; /-> ⊢ ¬K3_A + 5 * nr_A + n0_A + j < K3_A -/ omega
    have b : ¬ nB_A+j < K3_A+5*nr_A := by unfold nB_A; /-> ⊢ ¬K3_A + 5 * nr_A + n0_A + j < K3_A + 5 * nr_A -/ omega
    simp [r_A,l_A,lc,rl_A,rs_A,rc_A,a,b]
  have B := bs B_A (BB_c _ _ _ _ _) q _ (fun u => BB_le _ _ _ _ _ a0 e0 (fun s p => by
    --> u : S;  s : ℝ;  p : 0 ≤ s
    --> ⊢ 1 / (e2_A + 4 * a2_A * s) ≤ dp_A 5 + ∑ i ∈ range ns_A, sc_A i * rexp (-(st_A i * s))
    have := ((Dec.sum ns_A fun i => (CM.e (a := st_A i) (pos_p _).le).d (sc_A i)).add ((CM.r (a := 4*a2_A) (by positivity) e0).d (-1))).go (dp_A 5) (ng 3) (gr 3) hs s p
    --> this : 0 ≤ dp_A 5 + (∑ i ∈ range ns_A, sc_A i * rexp (-(st_A i * s)) + -1 * (1 / (e2_A + 4 * a2_A * s)))
    linarith) u q) nB_A n0_A r_A l_A Mc_A o RU_A (fun i j _ => by simp only [rp,eRG_A,RU_A,RP_A]) (by simp only [eRG_A]; /-> ⊢ psd nB_A fun i j => (if i = j then 1 else 0) - (RG_A i j - 2 * ∑ l ∈ range n0_A, Mc_A j l * RU_A i l) -/ exact hb)
  --> B : ∑ i ∈ range nB_A, (ip (r_A i)) q ^ 2 ≤ e2_A * (ip q) q + a2_A * (dd q) q
  have r1 : ∑ m ∈ range K3_A, ip (r_A m) q^2 = ∑ m ∈ range K3_A, pw_A m/(G_A (nd_A+m)).q*ip (G_A (nd_A+m)).s q^2 := sum_congr rfl fun m h => by
    --> m : ℕ;  h : m ∈ range K3_A
    --> ⊢ (ip (r_A m)) q ^ 2 = pw_A m / (G_A (nd_A + m)).q * (ip (G_A (nd_A + m)).s) q ^ 2
    simp only [r_A,lcl,rl_A,rs_A,rc_A,if_pos (mem_range.1 h),sum_range_one,mul_pow]; rw [sq_sqrt (by unfold pw_A qq; positivity)]; /-> ⊢ pw_A m / qq (ga_A (nd_A + m)) * (ip (g_A (nd_A + m + 0))) q ^ 2 = … -/ rfl
  have r2 : ∑ m ∈ range (5*nr_A), ip (r_A (K3_A+m)) q^2 = ∑ m ∈ range (5*nr_A), ip (f_A (5+m)) q^2 := sum_congr rfl fun m h => by
    --> m : ℕ;  h : m ∈ range (5 * nr_A)  ⊢ (ip (r_A (K3_A + m))) q ^ 2 = (ip (f_A (5 + m))) q ^ 2
    simp [r_A,f_A,lcl,rl_A,rs_A,rc_A,mem_range.1 h]
  have r3 : ∑ m ∈ range n0_A, ip (r_A (K3_A+5*nr_A+m)) q^2 = ∑ m ∈ range n0_A, ip (z_A m) q^2 := sum_congr rfl fun m h => by
    --> m : ℕ;  h : m ∈ range n0_A  ⊢ (ip (r_A (K3_A + 5 * nr_A + m))) q ^ 2 = (ip (z_A m)) q ^ 2
    simp [r_A,z_A,lcl,rl_A,rs_A,rc_A,nB_A,mem_range.1 h,show ¬ K3_A+5*nr_A+m < K3_A by omega]
  rw [nB_A,sum_range_add _ _ n0_A,sum_range_add _ K3_A,r1,r2,r3] at B
  --> B : ∑ m ∈ range K3_A, pw_A m / (G_A (nd_A + m)).q * (ip (G_A (nd_A + m)).s) q ^ 2 + ∑ m ∈ range (5 * nr_A), (ip (f_A (5 + m))) q ^ 2 + ∑ m ∈ range n0_A, (ip (z_A m)) q ^ 2 ≤ e2_A * (ip q) q + a2_A * (dd q) q
  have n : 0 ≤ ∑ l ∈ range 5, sg_A l*ip (f_A l) q^2 := sum_nonneg fun l h => by rw [sg_A,if_pos (mem_range.1 h),cC_A]; /-> l : ℕ;  h : l ∈ range 5  ⊢ 0 ≤ |dC_A l| * (ip (f_A l)) q ^ 2 -/ positivity
  rw [hap_A,Hap_A,nF_A,sum_range_add _ 5]; simp only [← sq, show ∀ l, sg_A (5+l) = -1 by simp [sg_A], neg_one_mul, sum_neg_distrib]; /-> ⊢ … ≤ ka_A * (dd q) q + (ip ((ml V_A) q)) q + (∑ x ∈ range 5, sg_A x * (ip (f_A x)) q ^ 2 + -∑ x ∈ range (5 * nr_A), (ip (f_A (5 + x))) q ^ 2) -/ linarith
lemma low_A (h : Facts) (ψ) (st : (molecule 36 18 (nucs Zc_A P_A)).IsState ψ) : (-230.1798) ≤ (molecule 36 18 (nucs Zc_A P_A)).energy ψ := by
  obtain ⟨-,-,-,ha,-,ta,-,-,ok,hg,hc,-,-,hl,-⟩ := id h
  --> ha : ∀ l < nL, ∀ a < 10, gr 0 0 = 0 ∧ Ca_A l a = 0 ∧ Fa_A l a (-1) (gr 0 (ng 0)) ≤ ca_A l a
  --> ok : ∀ m < nd_A, (∑ k ∈ range 5, if gc_A k m = 0 then 0 else 1) = 0 ∨ gam < ga_A m
  --> hg : psd 5 fun k h => (if k = h then cS_A k else 0) - ∑ i ∈ range nd_A, ∑ j ∈ range nd_A, if gc_A k i = 0 ∨ gc_A h j = 0 then 0 else gc_A k i * gc_A h j * mk_A i j ^ 2 * ∑ l ∈ range (nw + 1), wc l * ww_A (ma_A i j) (mx_A i j) (my_A i j) (mz_A i j) (wt l)
  --> hc : ∀ k < 5, ∑ i ∈ range nd_A, ∑ j ∈ range nd_A, FA_A k i * OV_A i j * FA_A k j ≤ 1 ∧ cC_A k ≤ 2 * cJ_A k - cS_A k - 2 * ∑ l ∈ range nr_A, ∑ i ∈ range nd_A, ∑ j ∈ range nd_A, FB_A (k * nr_A + l) i * OV_A i j * FB_A (k * nr_A + l) j
  --> hl : -230.1798 ≤ c0_A - c1_A + 36 * mu_A - 2 * ∑ l ∈ range n0_A, ∑ j ∈ range n0_A, Ec_A l j * XP_A l j + En_A
  have cv : Continuous fun x : Space × Space => vv (‖x.2-x.1‖^2) := vv_c.comp (by fun_prop)
  refine le_trans ?_ (lower Zc_A P_A V_A _ cv (fun a => Zc_A a*(2/√π*√v0)) (fun a => mul_nonneg (Zn_A a) (by positivity)) _ c1_A mu_A nF_A n0_A sg_A f_A x_A
    (mkpw Zc_A Zn_A P_A V_A vv nL nq_A sh sl hq_A hs_A v0 de cc_A v0_p sl_p (fun _ _ => pos_p _) (vv_n h) (vv_p h) fun x => ?_) (fun F a b o => ?_) (fun f => ?_) ψ st)
  --> ⊢ -230.1798 ≤ 36 * cc_A - 630 * de - (∑ a ∈ range 10, ∑ b ∈ range nq_A, ∑ a' ∈ range 10, ∑ b' ∈ range nq_A, hq_A a b * hq_A a' b' * KK (hs_A a b + hs_A a' b') (‖P_A a - P_A a'‖ ^ 2)) / 2 - c1_A + 36 * mu_A - 2 * ∑ l ∈ range n0_A, (ip (x_A l)) (x_A l) + nuclearRepulsion (nucs Zc_A P_A)
  · have e l : ip (x_A l) (x_A l) = ∑ j ∈ range n0_A, Ec_A l j*XP_A l j := (lcr ..).trans (by simp only [eXP_A])
    simp only [e,eEn_A,edR_A]; /-> ⊢ -230.1798 ≤ 36 * cc_A - 630 * de - (∑ x ∈ range 10, ∑ x_1 ∈ range nq_A, ∑ x_2 ∈ range 10, ∑ x_3 ∈ range nq_A, hq_A x x_1 * hq_A x_2 x_3 * KK (hs_A x x_1 + hs_A x_2 x_3) (dR_A ((P_A x).ofLp 0) ((P_A x).ofLp 1) ((P_A x).ofLp 2) x_2)) / 2 - c1_A + 36 * mu_A - 2 * ∑ x ∈ range n0_A, ∑ j ∈ range n0_A, Ec_A x j * XP_A x j + En_A -/ exact hl
  --> x : Space
  --> ⊢ ∃ l < nL, cc_A + V_A x + (∑ i ∈ range 3, ∑ j ∈ range 3, sh i * sh j * KK (sl l i + sl l j) 0) / 2 ≤ ∑ a ∈ range 10, (∑ b ∈ range nq_A, ∑ i ∈ range 3, sh i * hq_A a b * KK (sl l i + hs_A a b) (‖x - P_A a‖ ^ 2) - Zc_A a * KK v0 (‖x - P_A a‖ ^ 2))
  · obtain ⟨l,L,t⟩ := sub (fun m => G_A (nd_A+m)) x ta.1 (tree0 lna_A _ (fun l i => G_A (nd_A+ixa_A l i)) (fun l i => tca_A l (ixa_A l i)) tza_A tya_A cha_A Ta_A (by intros; rw [Ta_A]; rfl) ta.2 x)
    --> l : ℕ;  L : l < nL;  t : 0 ≤ tza_A l + ∑ m ∈ range K2_A, tca_A l m * (G_A (nd_A + m)).s x
    refine ⟨l,L,?_⟩
    --> ⊢ cc_A + V_A x + (∑ i ∈ range 3, ∑ j ∈ range 3, sh i * sh j * KK (sl l i + sl l j) 0) / 2 ≤ ∑ a ∈ range 10, (∑ b ∈ range nq_A, ∑ i ∈ range 3, sh i * hq_A a b * KK (sl l i + hs_A a b) (‖x - P_A a‖ ^ 2) - Zc_A a * KK v0 (‖x - P_A a‖ ^ 2))
    have A := sum_nonneg (s := range 10) fun a o => (((Dec.sum nq_A fun b => .sum 3 fun i => (CM.k (add_pos (sl_p l i) (show 0 < hs_A a b from pos_p _))).d (sh i*hq_A a b)).add ((CM.k v0_p).d (-Zc_A a))).add
      (.sum nJ_A fun j => (CM.e (a := ga_A (nd_A+(a*nJ_A+j))) (pos_p _).le).d (-cl_A l (a*nJ_A+j)))).go (ca_A l a) (ng 0) (gr 0) (ha l L a (mem_range.1 o)) _ (sq_nonneg ‖x-P_A a‖)
    --> A : 0 ≤ ∑ i ∈ range 10, (ca_A l i + (∑ i_1 ∈ range nq_A, ∑ i_2 ∈ range 3, sh i_2 * hq_A i i_1 * KK (sl l i_2 + hs_A i i_1) (‖x - P_A i‖ ^ 2) + -Zc_A i * KK v0 (‖x - P_A i‖ ^ 2) + ∑ i_1 ∈ range nJ_A, -cl_A l (i * nJ_A + i_1) * rexp (-(ga_A (nd_A + (i * nJ_A + i_1)) * ‖x - P_A i‖ ^ 2))))
    have e : ∑ m ∈ range (10*nJ_A), cl_A l m*(G_A (nd_A+m)).s x = ∑ a ∈ range 10, ∑ j ∈ range nJ_A, cl_A l (a*nJ_A+j)*exp (-(ga_A (nd_A+(a*nJ_A+j))*‖x-P_A a‖^2)) := by
      rw [smul']; refine sum_congr rfl fun a p => sum_congr rfl fun j q => ?_
      --> a : ℕ;  p : a ∈ range 10;  j : ℕ;  q : j ∈ range nJ_A
      --> ⊢ cl_A l (a * nJ_A + j) * (G_A (nd_A + (a * nJ_A + j))).s x = …
      rw [mem_range] at p q
      --> p : a < 10;  q : j < nJ_A
      have u : a*nJ_A+j < 10*nJ_A := by nlinarith only [p,q]
      have v : (a*nJ_A+j)/nJ_A = a := Nat.div_eq_of_lt_le (by omega) (by linarith only [q])
      simp [Ga.ap,gf,Ga.P,G_A,gx_A,gy_A,gz_A,u,v,P_A]
    simp only [tca_A,tza_A,sub_mul,neg_mul,sum_sub_distrib,sum_add_distrib,sum_neg_distrib,K2_A,scut',V_A,lca,g_A,e] at A t ⊢; linarith only [A,t]
  --> F : T;  a : F ∈ As Up;  b : F ∈ As Upᶜ;  o : (I F) F = 1
  --> ⊢ ∑ l ∈ range nF_A, sg_A l * N2 (f_A l) F - c1_A ≤ ∑ i ∈ Up, ∑ j ∈ Upᶜ, ∫ (x : X), vv (‖(x i, x j).2 - (x i, x j).1‖ ^ 2) * F x * F x
  · have G := mkGem vv vv_c nd_A (nw+1) G_A gc_A cS_A wc wt (fun s p => ⟨vv_n h s p,vv_w h s p⟩) (fun m p => (ok m p).imp (by simp [sum_eq_zero_iff]) fun q l _ => by
      --> m : ℕ;  p : m < nd_A;  q : gam < ga_A m;  l : ℕ;  x✝ : l < nw + 1  ⊢ 0 < (G_A m).a + wt l
      change 0 < ga_A m+_; unfold wt; split_ifs <;> linarith only [q,wa_n l]) hg
    --> G : Gem (fun x => vv (‖x.2 - x.1‖ ^ 2)) nd_A (fun m => (G_A m).s) gc_A cS_A
    refine le_trans ?_ (gem disjoint_compl_right G cv f_A)
    --> ⊢ … ≤ ∑ k ∈ range 5, (2 * ∑ m ∈ range nd_A, gc_A k m * ((Bf Up Upᶜ (f_A k) F) (G_A m).s) (G_A m).s - cS_A k * ((Bf Up Upᶜ (f_A k) F) (f_A k)) (f_A k))
    refine le_of_eq_of_le ?_ (sum_le_sum fun k p => core disjoint_compl_right a b o nd_A nr_A g_A (gc_A k) (FA_A k) (fun l => FA_A (5+(k*nr_A+l))) (fun l => FB_A (k*nr_A+l)) (cJ_A k) (cS_A k) (cC_A k) (f_A k) rfl
      (by simp only [f_A,lcb,eOV_A]; exact (hc k (mem_range.1 p)).1) (abs_nonneg _) (by simp only [lcb,eOV_A]; /-> k : ℕ;  p : k ∈ range 5  ⊢ cC_A k ≤ 2 * cJ_A k - cS_A k - 2 * ∑ x ∈ range nr_A, ∑ x_1 ∈ range nd_A, ∑ x_2 ∈ range nd_A, FB_A (k * nr_A + x) x_1 * OV_A x_1 x_2 * FB_A (k * nr_A + x) x_2 -/ exact (hc k (mem_range.1 p)).2))
    simp only [eOV_A]; rw [sum_sub_distrib,sum_sub_distrib,nF_A,sum_range_add _ 5,smul']
    refine congrArg₂ _ ?_ rfl
    --> ⊢ ∑ x ∈ range 5, sg_A x * N2 (f_A x) F + ∑ i ∈ range 5, ∑ j ∈ range nr_A, sg_A (5 + (i * nr_A + j)) * N2 (f_A (5 + (i * nr_A + j))) F = ∑ x ∈ range 5, cC_A x * (nn Up (f_A x) F + nn Upᶜ (f_A x) F) - ∑ x ∈ range 5, ∑ l ∈ range nr_A, (nn Up (lc nd_A g_A (FA_A (5 + (x * nr_A + l)))) F + nn Upᶜ (lc nd_A g_A (FA_A (5 + (x * nr_A + l)))) F)
    rw [sum_congr rfl fun l h => by rw [sg_A,if_pos (mem_range.1 h)]]
    --> ⊢ ∑ l ∈ range 5, cC_A l * N2 (f_A l) F + … = …
    simp only [show ∀ l, sg_A (5+l) = -1 by simp [sg_A], neg_one_mul, sum_neg_distrib, N2, f_A, sub_eq_add_neg]
  --> f : S
  --> ⊢ mu_A * (ip f) f ≤ (1 / 2 - 4 * ∑ a ∈ range 10, Zc_A a * (2 / √π * √v0)) * (dd f) f + (ip ((ml V_A) f)) f + ∑ l ∈ range nF_A, sg_A l * ((ip (f_A l)) f * (ip (f_A l)) f) + ∑ l ∈ range n0_A, (ip (x_A l)) f * (ip (x_A l)) f
  · simpa only [hap_A,Hap_A,sq,ka_A] using one_A h f
lemma fin_A (h : Facts) : (-230.1798) ≤ (molecule 36 18 geometryA).groundEnergy ∧ (molecule 36 18 geometryA).groundEnergy < (-212.2708) := by
  obtain ⟨-,-,-,-,-,-,-,-,-,-,-,-,-,-,hn,hu,-⟩ := id h
  --> hn : ∀ i < 18, 0 < hN_A i
  --> hu : ∑ a ∈ range nh_A, ∑ b ∈ range nh_A, hD_A a b * TT_A (np_A + a) (np_A + b) - 2 * ∑ a ∈ range nh_A, ∑ b ∈ range nh_A, hD_A a b * ∑ c ∈ range 10, Zc_A c * (hk_A a b * (qq (ha_A a b) * KK (hi_A a b) (dR_A (hx_A a b) (hy_A a b) (hz_A a b) c))) + (∑ a ∈ range nh_A, ∑ c ∈ range (a + 1), w2 a c * hE_A a c) / 2 + En_A < -212.2708
  let L := lc nh_A fun a => g_A (np_A+a)
  have e c i : ip (L c) (L (hc_A i)) = ∑ b ∈ range nh_A, c b*HS_A i b := by simp only [L,lcl]; /-> ⊢ ∑ m ∈ range nh_A, c m * (ip (g_A (np_A + m))) (lc nh_A (fun a => g_A (np_A + a)) (hc_A i)) = ∑ b ∈ range nh_A, c b * HS_A i b -/ simp only [lcr,eOV_A,HS_A]
  rw [geo_A]
  --> ⊢ -230.1798 ≤ (molecule 36 18 (nucs Zc_A P_A)).groundEnergy ∧ (molecule 36 18 (nucs Zc_A P_A)).groundEnergy < -212.2708
  refine hf Zc_A P_A _ _ (low_A h) nh_A (fun a => G_A (np_A+a)) hC_A hD_A (fun _ _ => rfl) (gs 18 (fun i => L (hc_A i)) (fun i => L (hC_A i)) hN_A (fun i _ => by simp only [e,hN_A]) hn fun i _ => ?_) (by simp only [eEn_A,edR_A]; exact hu)
  --> i : ℕ;  x✝ : i < 18
  --> ⊢ L (hC_A i) = (√(hN_A i))⁻¹ • (L (hc_A i) - ∑ j ∈ range i, (ip (L (hC_A j))) (L (hc_A i)) • L (hC_A j))
  have k a : hC_A i a = (√(hN_A i))⁻¹*(hc_A i a-∑ j ∈ range i, ip (L (hC_A j)) (L (hc_A i))*hC_A j a) := by rw [hC_A]; /-> ⊢ (hc_A i a - ∑ j ∈ range i, (∑ b ∈ range nh_A, hC_A j b * HS_A i b) * hC_A j a) / √(∑ b ∈ range nh_A, hc_A i b * HS_A i b - ∑ j ∈ range i, (∑ b ∈ range nh_A, hC_A j b * HS_A i b) ^ 2) = … -/ simp only [e,hN_A,div_eq_inv_mul]
  have K (r : ℝ) (t : ℕ → ℝ) : L (fun a => r*(hc_A i a-∑ j ∈ range i, t j*hC_A j a)) = r • (L (hc_A i)-∑ j ∈ range i, t j • L (hC_A j)) := by
    simp only [L,lc,mul_smul,sub_smul,sum_smul,← smul_sum,sum_sub_distrib]; rw [sum_comm]; /-> ⊢ r • (∑ x ∈ range nh_A, hc_A i x • g_A (np_A + x) - ∑ y ∈ range i, ∑ x ∈ range nh_A, t y • hC_A y x • g_A (np_A + x)) = r • (∑ m ∈ range nh_A, hc_A i m • g_A (np_A + m) - ∑ x ∈ range i, t x • ∑ m ∈ range nh_A, hC_A x m • g_A (np_A + m)) -/ simp only [smul_sum]
  exact (congrArg L (funext k)).trans (K _ _)
def G_B (m : ℕ) : Ga := ⟨ga_B m, gx_B m, gy_B m, gz_B m, pos_p _⟩
def g_B (m : ℕ) : S := (G_B m).s
def P_B (a : ℕ) : Space := !₂[Rx_B a, Ry_B a, Rz_B a]
def V_B : S := lc K2_B (fun m => g_B (nd_B+m)) cv_B
def f_B (l : ℕ) : S := lc nd_B g_B (FA_B l)
def p_B (j : ℕ) : S := lc nb_B g_B (pc_B j)
def y_B (j : ℕ) : S := lc np_B g_B (yc_B j)
def z_B (j : ℕ) : S := lc np_B g_B (zc_B j)
def l_B (j : ℕ) : S := lc np_B g_B (lc_B j)
def x_B (l : ℕ) : S := lc n0_B p_B (Ec_B l)
def H_B : S →ₗ[ℝ] S := ka_B • La+ml V_B
def B_B : Bi := BB ns_B (dp_B 5) sc_B st_B fun _ => pos_p _
def r_B (n : ℕ) : S := lc (rl_B n) (fun i => g_B (rs_B n+i)) (rc_B n)
def h_B : Bi := ip ∘ₗ H_B+∑ l ∈ range nF_B, sg_B l • (ip (f_B l)).smulRight (ip (f_B l))
lemma hap_B (f g) : h_B f g = ip (H_B f) g+∑ l ∈ range nF_B, sg_B l*(ip (f_B l) f*ip (f_B l) g) := by simp [h_B]
lemma Hap_B (f g) : ip (H_B f) g = ka_B*dd f g+ip (ml V_B f) g := by simp [H_B,dd]
lemma geo_B : geometryB = nucs Zc_B P_B := by rfl
lemma Zn_B (a) : 0 ≤ Zc_B a := by unfold Zc_B; /-> ⊢ 0 ≤ if a = 0 then 6 else if a = 1 then 6 else if a = 2 then 7 else if a = 3 then 5 else if a = 4 then 7 else if a = 5 then 1 else if a = 6 then 1 else if a = 7 then 1 else if a = 8 then 1 else if a = 9 then 1 else 0 -/ positivity
lemma eOV_B (i j) : ip (g_B i) (g_B j) = OV_B i j := Ga.ip _ _
lemma edR_B (p : Space) (a) : ‖p-P_B a‖^2 = dR_B (p 0) (p 1) (p 2) a := nsq3 _ _
lemma eEn_B : nuclearRepulsion (nucs Zc_B P_B) = En_B := by rw [nrep]; simp only [edR_B]; /-> ⊢ ∑ x ∈ range 10, ∑ x_1 ∈ range x, Zc_B x * Zc_B x_1 / √(dR_B ((P_B x_1).ofLp 0) ((P_B x_1).ofLp 1) ((P_B x_1).ofLp 2) x) = En_B -/ rfl
lemma ePS_B (j m) : ip (p_B j) (g_B m) = PS_B j m := by simp only [p_B,lcl,eOV_B,PS_B]
lemma eYS_B (j m) : ip (y_B j) (g_B m) = YS_B j m := by simp only [y_B,lcl,eOV_B,YS_B]
lemma ePF_B (j l) : ip (f_B l) (p_B j) = PF_B j l := by rw [ip_c]; /-> ⊢ (ip (p_B j)) (f_B l) = PF_B j l -/ simp only [f_B,lcr,ePS_B,PF_B]
lemma ePP_B (i j) : ip (p_B i) (p_B j) = PP_B i j := by rw [p_B.eq_1 j]; /-> ⊢ (ip (p_B i)) (lc nb_B g_B (pc_B j)) = PP_B i j -/ simp only [lcr,ePS_B,PP_B]
lemma eXP_B (l j) : ip (x_B l) (p_B j) = XP_B l j := by simp only [x_B,lcl,ePP_B,XP_B]
lemma ez_B (j) : z_B j = y_B j+lc nF_B f_B (fun l => sg_B l*PF_B j l)+(lc n0_B x_B (fun l => XP_B l j)-mu_B • p_B j) := by
  have a : np_B = nb_B+(dm_B 1+(K3_B+nf_B)) := add_assoc _ _ _
  have k n m (c : ℕ → ℝ) (d : ℕ → ℕ → ℝ) : lc m (fun l => lc n g_B (d l)) c = lc n g_B fun i => ∑ l ∈ range m, c l*d l i := by
    simp only [lc,smul_sum,sum_smul,smul_smul]; /-> ⊢ ∑ m ∈ range m, ∑ x ∈ range n, (c m * d m x) • g_B x = ∑ x ∈ range n, ∑ i ∈ range m, (c i * d i x) • g_B x -/ rw [sum_comm]
  have x : x_B = fun l => lc nb_B g_B (xc_B l) := funext fun l => k nb_B n0_B (Ec_B l) pc_B
  unfold f_B; rw [x,k,k]
  --> ⊢ z_B j = (y_B j + lc nd_B g_B fun i => ∑ l ∈ range nF_B, sg_B l * PF_B j l * FA_B l i) + ((lc nb_B g_B fun i => ∑ l ∈ range n0_B, XP_B l j * xc_B l i) - mu_B • p_B j)
  simp only [z_B,y_B,p_B,lc,zc_B,add_smul,sum_add_distrib]
  refine congrArg₂ _ (congrArg _ (scut ..)) ?_
  --> ⊢ ∑ x ∈ range np_B, (if x < nb_B then ∑ l ∈ range n0_B, XP_B l j * xc_B l x - mu_B * pc_B j x else 0) • g_B x = ∑ x ∈ range nb_B, (∑ l ∈ range n0_B, XP_B l j * xc_B l x) • g_B x - mu_B • ∑ m ∈ range nb_B, pc_B j m • g_B m
  rw [a,scut]; /-> ⊢ ∑ m ∈ range nb_B, (∑ l ∈ range n0_B, XP_B l j * xc_B l m - mu_B * pc_B j m) • g_B m = … -/ simp only [sub_smul,sum_sub_distrib,mul_smul,smul_sum]
lemma eGm_B (i j) : B_B (g_B i) (g_B j) = Gm_B i j := by
  have e i j : B_B (g_B i) (g_B j) = Gf_B i j := by refine (BB_ap ..).trans (congrArg₂ _ (congrArg _ (eOV_B i j)) (sum_congr rfl fun t _ => congrArg _ ((Ga.bt ..).trans ?_))); rw [NN,inv_eq_one_div]; /-> t : ℕ;  x✝ : t ∈ range ns_B  ⊢ (G_B i).q * (G_B j).q * (rexp (-(1 / (1 / (G_B i).a + st_B t + 1 / (G_B j).a) * (G_B i).d (G_B j))) / (√π * √(1 / (G_B i).a + st_B t + 1 / (G_B j).a)) ^ 3) = qq (ga_B i) * qq (ga_B j) * nn_B (1 / ga_B i + st_B t + 1 / ga_B j) (ds_B i j) -/ rfl
  rw [← mm (fun i j => B_B (g_B i) (g_B j)) (fun _ _ => BB_c ..), e]; /-> ⊢ (if min i j ≤ max i j then Gf_B (max i j) (min i j) else 0) = Gm_B i j -/ rfl
lemma eRG_B (n k) : B_B (r_B n) (r_B k) = RG_B n k := by rw [r_B.eq_1 k,lcr]; /-> ⊢ ∑ m ∈ range (rl_B k), rc_B k m * (B_B (r_B n)) (g_B (rs_B k + m)) = RG_B n k -/ simp only [r_B,lcl,eGm_B,RG_B,RT_B]
lemma eV_B (a f) : ip (ml V_B (g_B a)) f = ∑ k ∈ range K2_B, cv_B k*(uk_B a k*ip ((G_B a).m (G_B (nd_B+k))).s f) := by
  rw [ml_c,V_B,lcmp,lcl]; simp only [g_B,Ga.ml,map_smul]; /-> ⊢ ∑ x ∈ range K2_B, cv_B x * ((G_B a).k (G_B (nd_B + x)) • ip ((G_B a).m (G_B (nd_B + x))).s) f = … -/ rfl
lemma eHG_B (a m) : ip (H_B (g_B a)) (g_B m) = HG_B a m := by
  rw [Hap_B,eV_B,HG_B]; refine congrArg₂ _ (congrArg _ (Ga.dd _ _)) (sum_congr rfl fun k _ => ?_)
  --> k : ℕ;  x✝ : k ∈ range K2_B
  --> ⊢ cv_B k * (uk_B a k * (ip ((G_B a).m (G_B (nd_B + k))).s) (g_B m)) = if cv_B k = zero then 0 else cv_B k * (uk_B a k * (ov (ua_B a k) (ga_B m) (dg2_B (ux_B a k) (uy_B a k) (uz_B a k) m) * p32))
  split_ifs with h; simp [h,zero]; rw [g_B,Ga.ip]; /-> h : ¬cv_B k = zero  ⊢ cv_B k * (uk_B a k * ((G_B a).m (G_B (nd_B + k))).o (G_B m)) = … -/ rfl
lemma eLV_B (a b) : ip (ml V_B (g_B b)) (La (g_B a)) = LV_B a b := by
  have e f g : ip f (La g) = ip (La f) g := (ip_c _ _).trans (dd_c g f)
  rw [eV_B]; simp only [e,g_B,Ga.dd]; /-> ⊢ ∑ x ∈ range K2_B, cv_B x * (uk_B b x * ((G_B b).m (G_B (nd_B + x))).t (G_B a)) = LV_B a b -/ rfl
lemma eV4_B (u : Ga) : ip (ml V_B V_B) u.s = V4_B u.a u.x u.y u.z := by
  have e := lcb (ml.compr₂ (ip.flip u.s)) K2_B (fun m => g_B (nd_B+m)) cv_B cv_B
  --> e : ((ml.compr₂ ((LinearMap.flip ip) u.s)) (lc K2_B (fun m => g_B (nd_B + m)) cv_B)) (lc K2_B (fun m => g_B (nd_B + m)) cv_B) = ∑ i ∈ range K2_B, ∑ j ∈ range K2_B, cv_B i * ((ml.compr₂ ((LinearMap.flip ip) u.s)) (g_B (nd_B + i))) (g_B (nd_B + j)) * cv_B j
  simp only [LinearMap.compr₂_apply, LinearMap.flip_apply] at e; rw [V_B,e]
  --> e : (ip ((ml …) …)) u.s = ∑ i ∈ range K2_B, ∑ j ∈ range K2_B, cv_B i * (ip ((ml (g_B (nd_B + i))) (g_B (nd_B + j)))) u.s * cv_B j
  --> ⊢ ∑ i ∈ range K2_B, ∑ j ∈ range K2_B, cv_B i * (ip ((ml (g_B (nd_B + i))) (g_B (nd_B + j)))) u.s * cv_B j = V4_B u.a u.x u.y u.z
  rw [sym2 _ _ fun a b => by rw [ml_c]; ring]; refine sum_congr rfl fun k _ => sum_congr rfl fun l _ => ?_
  --> k : ℕ;  x✝¹ : k ∈ range K2_B;  l : ℕ;  x✝ : l ∈ range (k + 1)  ⊢ (long)
  by_cases h : on_B k=0 ∨ on_B l=0
  --> h : on_B k = 0 ∨ on_B l = 0  ⊢ (long)
  · rw [if_pos h]
    --> ⊢ (if k = l then 1 else 2) * (cv_B k * (ip ((ml (g_B (nd_B + k))) (g_B (nd_B + l)))) u.s * cv_B l) = 0
    have z k (h : on_B k=0) : cv_B k=0 := by unfold on_B at h; split_ifs at h with e; /-> e : cv_B k = zero;  h : 0 = 0 -/ exact e
    rcases h with h|h <;> simp [z _ h]
  --> h : ¬(on_B k = 0 ∨ on_B l = 0)  ⊢ (long)
  rw [if_neg h]; simp only [g_B,Ga.ml,map_smul,LinearMap.smul_apply,Ga.ip]
  exact (by intros; ring : ∀ w a b k o p : ℝ, w*(a*(k*(o*p))*b) = w*(a*b*k*p)*o) _ _ _ _ _ _
lemma eHH_B (a b) : ip (H_B (g_B a)) (H_B (g_B b)) = HH_B a b := by
  have e f g : ip (ml V_B f) (ml V_B g) = ip (ml V_B V_B) (ml f g) := by simp only [ip_ap,ml_ap,mul_mul_mul_comm (V_B _) (f _)]
  have v : ip (ml V_B (g_B a)) (ml V_B (g_B b)) = VV_B (max a b) (min a b) := by
    rw [← mm (fun a b => ip (ml V_B (g_B a)) (ml V_B (g_B b))) fun _ _ => ip_c _ _, e, g_B, g_B, Ga.ml, map_smul, eV4_B]; /-> ⊢ (if min a b ≤ max a b then (G_B (max a b)).k (G_B (min a b)) • V4_B ((G_B (max a b)).m (G_B (min a b))).a ((G_B (max a b)).m (G_B (min a b))).x ((G_B (max a b)).m (G_B (min a b))).y ((G_B (max a b)).m (G_B (min a b))).z else 0) = VV_B (max a b) (min a b) -/ rfl
  have l : ip (La (g_B a)) (La (g_B b)) = ll (ga_B a) (ga_B b) (ds_B a b) := Ga.ll _ _
  simp [H_B,HH_B,v,l,ip_c (La _) (ml _ _),eLV_B]; /-> ⊢ ka_B * (ka_B * ll (ga_B a) (ga_B b) (ds_B a b) + LV_B a b) + (ka_B * LV_B b a + VV_B (max a b) (min a b)) = ka_B * ka_B * ll (ga_B a) (ga_B b) (ds_B a b) + ka_B * (LV_B a b + LV_B b a) + VV_B (max a b) (min a b) -/ ring
lemma ePH_B (j m) : ip (H_B (p_B j)) (g_B m) = PH_B j m := by simp only [p_B,lcmp,lcl,eHG_B,PH_B]
lemma eRR_B (i j) : ip (H_B (p_B i)-y_B i) (H_B (p_B j)-y_B j) = RR_B i j := by
  have a i j : ip (H_B (p_B i)) (y_B j) = RY_B i j := by simp only [y_B,lcr,ePH_B,RY_B]
  simp only [map_sub,LinearMap.sub_apply,ip_c (y_B i) (H_B _),a]; rw [y_B.eq_1 j]; simp only [p_B,lcmp,lcb]; simp only [lcr,eHH_B,eYS_B,RR_B]; /-> ⊢ ∑ x ∈ range nb_B, ∑ x_1 ∈ range nb_B, pc_B i x * HH_B x x_1 * pc_B j x_1 - RY_B j i - (RY_B i j - ∑ x ∈ range np_B, yc_B j x * YS_B i x) = ∑ x ∈ range nb_B, ∑ x_1 ∈ range nb_B, pc_B i x * HH_B x x_1 * pc_B j x_1 - RY_B i j - RY_B j i + ∑ x ∈ range np_B, yc_B j x * YS_B i x -/ ring
lemma one_B (h : Facts) (f) : mu_B*ip f f ≤ h_B f f+∑ l ∈ range n0_B, ip (x_B l) f^2 := by
  obtain ⟨-,-,-,-,-,-,-,-,-,-,-,-,-,-,-,-,-,hs,-,tb,tc,-,-,-,⟨hl,hb⟩,hp,-⟩ := h
  --> hs : gr 3 0 = 0 ∧ Cs_B = 0 ∧ Fs_B (-1) (gr 3 (ng 3)) ≤ dp_B 5
  --> hl : psd n0_B fun i j => (if i = j then -1 else 0) - -∑ m ∈ range np_B, lc_B i m * PS_B j m
  --> hb : psd nB_B fun i j => (if i = j then 1 else 0) - (RG_B i j - 2 * ∑ l ∈ range n0_B, Mc_B j l * RU_B i l)
  --> hp : psd n0_B fun i j => (if i = j then -1 else 0) - (mu_B * PP_B i j + 1 / e1_B * RR_B i j - (∑ a ∈ range nb_B, pc_B j a * PH_B i a + ∑ l ∈ range nF_B, sg_B l * (PF_B i l * PF_B j l)) - ∑ l ∈ range n0_B, XP_B l i * XP_B l j)
  refine oneb2 h_B (fun f g => ?_) n0_B n0_B p_B l_B (fun j => H_B (p_B j)-y_B j) z_B x_B mu_B e1_B (pos_p _) (by simp only [l_B,lcr,ePS_B]; exact hl) (fun j q => ?_) (fun q o => ?_) ?_ f
  --> g : S  ⊢ (h_B f) g = (h_B g) f
  · simp only [hap_B,Hap_B,dd_c f,mul_comm (ip _ f)]; congr 2; /-> ⊢ (ip ((ml V_B) f)) g = (ip ((ml V_B) g)) f -/ simp only [ip_ap,ml_ap,mul_right_comm]
  --> j : ℕ;  q : S
  --> ⊢ (h_B (p_B j)) q - mu_B * (ip (p_B j)) q + ∑ l ∈ range n0_B, (ip (x_B l)) (p_B j) * (ip (x_B l)) q = (ip (H_B (p_B j) - y_B j)) q + (ip (z_B j)) q
  · simp [hap_B,ez_B,lcl,ePF_B,eXP_B,mul_assoc]; /-> ⊢ (ip (H_B (p_B j))) q + ∑ x ∈ range nF_B, sg_B x * (PF_B j x * (ip (f_B x)) q) - mu_B * (ip (p_B j)) q + ∑ x ∈ range n0_B, XP_B x j * (ip (x_B x)) q = (ip (H_B (p_B j))) q - (ip (y_B j)) q + ((ip (y_B j)) q + ∑ x ∈ range nF_B, sg_B x * (PF_B j x * (ip (f_B x)) q) + (∑ x ∈ range n0_B, XP_B x j * (ip (x_B x)) q - mu_B * (ip (p_B j)) q)) -/ ring
  swap
  --> ⊢ psd n0_B fun i j => (if i = j then -1 else 0) - (mu_B * (ip (p_B i)) (p_B j) + 1 / e1_B * (ip (H_B (p_B i) - y_B i)) (H_B (p_B j) - y_B j) - (h_B (p_B i)) (p_B j) - ∑ l ∈ range n0_B, (ip (x_B l)) (p_B i) * (ip (x_B l)) (p_B j))
  · simp only [eRR_B,ePP_B,eXP_B,hap_B,ePF_B]
    --> ⊢ psd n0_B fun i j => (if i = j then -1 else 0) - (mu_B * PP_B i j + 1 / e1_B * RR_B i j - ((ip (H_B (p_B i))) (p_B j) + ∑ x ∈ range nF_B, sg_B x * (PF_B i x * PF_B j x)) - ∑ x ∈ range n0_B, XP_B x i * XP_B x j)
    have e i j : ip (H_B (p_B i)) (p_B j) = ∑ a ∈ range nb_B, pc_B j a*PH_B i a := by rw [p_B.eq_1 j]; /-> ⊢ (ip (H_B (p_B i))) (lc nb_B g_B (pc_B j)) = ∑ a ∈ range nb_B, pc_B j a * PH_B i a -/ simp only [lcr,ePH_B]
    simp only [e]; /-> ⊢ psd n0_B fun i j => (if i = j then -1 else 0) - (… - (∑ a ∈ range nb_B, pc_B j a * PH_B i a + …) - …) -/ exact hp
  --> q : S;  o : ∀ j < n0_B, (ip (l_B j)) q = 0
  --> ⊢ ∑ j ∈ range n0_B, (ip (z_B j)) q ^ 2 + (mu_B + e1_B) * (ip q) q ≤ (h_B q) q
  have a0 : 0 ≤ a2_B := abs_nonneg _
  have e0 : 0 < e2_B := pos_p _
  have A := apri K3_B (fun m => G_B (nd_B+m)) pw_B (fun _ => abs_nonneg _) V_B (mu_B+e1_B+e2_B) (ka_B-a2_B) (fun x => by
    --> x : Space  ⊢ mu_B + e1_B + e2_B ≤ V_B x + ∑ m ∈ range K3_B, pw_B m * (G_B (nd_B + m)).s x
    obtain ⟨l,-,h⟩ := sub (fun m => G_B (nd_B+m)) x tb.1 (tree0 lnb_B _ (fun l i => G_B (nd_B+ixb_B l i)) (fun l i => tcb_B l (ixb_B l i)) tzb_B tyb_B chb_B Tb_B (by intros; rw [Tb_B]; rfl) tb.2 x)
    --> l : ℕ;  h : 0 ≤ tzb_B l + ∑ m ∈ range K3_B, tcb_B l m * (G_B (nd_B + m)).s x
    simp only [tcb_B,tzb_B,add_mul,sum_add_distrib,K3_B,scut',V_B,lca,g_B] at h ⊢; linarith) (fun x => by
    --> x : Space  ⊢ ∑ m ∈ range K3_B, pw_B m / (2 * (G_B (nd_B + m)).a) * (G_B (nd_B + m)).s x ≤ ka_B - a2_B
    obtain ⟨l,-,h⟩ := sub (fun m => G_B (nd_B+m)) x tc.1 (tree0 lnc_B _ (fun l i => G_B (nd_B+ixc_B l i)) (fun l i => tcc_B l (ixc_B l i)) tzc_B tyc_B chc_B Tc_B (by intros; rw [Tc_B]; rfl) tc.2 x)
    --> l : ℕ;  h : 0 ≤ tzc_B l + ∑ m ∈ range K3_B, tcc_B l m * (G_B (nd_B + m)).s x
    simp only [tcc_B,tzc_B,neg_mul,sum_neg_distrib] at h; exact le_add_neg_iff_le.1 h) q
  --> A : (mu_B + e1_B + e2_B) * (ip q) q ≤ (ip ((ml V_B) q)) q + (ka_B - a2_B) * (dd q) q + ∑ m ∈ range K3_B, pw_B m / (G_B (nd_B + m)).q * (ip (G_B (nd_B + m)).s) q ^ 2
  have rp j : l_B j = r_B (nB_B+j) := by
    have a : ¬ nB_B+j < K3_B := by unfold nB_B; /-> ⊢ ¬K3_B + 5 * nr_B + n0_B + j < K3_B -/ omega
    have b : ¬ nB_B+j < K3_B+5*nr_B := by unfold nB_B; /-> ⊢ ¬K3_B + 5 * nr_B + n0_B + j < K3_B + 5 * nr_B -/ omega
    simp [r_B,l_B,lc,rl_B,rs_B,rc_B,a,b]
  have B := bs B_B (BB_c _ _ _ _ _) q _ (fun u => BB_le _ _ _ _ _ a0 e0 (fun s p => by
    --> u : S;  s : ℝ;  p : 0 ≤ s
    --> ⊢ 1 / (e2_B + 4 * a2_B * s) ≤ dp_B 5 + ∑ i ∈ range ns_B, sc_B i * rexp (-(st_B i * s))
    have := ((Dec.sum ns_B fun i => (CM.e (a := st_B i) (pos_p _).le).d (sc_B i)).add ((CM.r (a := 4*a2_B) (by positivity) e0).d (-1))).go (dp_B 5) (ng 3) (gr 3) hs s p
    --> this : 0 ≤ dp_B 5 + (∑ i ∈ range ns_B, sc_B i * rexp (-(st_B i * s)) + -1 * (1 / (e2_B + 4 * a2_B * s)))
    linarith) u q) nB_B n0_B r_B l_B Mc_B o RU_B (fun i j _ => by simp only [rp,eRG_B,RU_B,RP_B]) (by simp only [eRG_B]; /-> ⊢ psd nB_B fun i j => (if i = j then 1 else 0) - (RG_B i j - 2 * ∑ l ∈ range n0_B, Mc_B j l * RU_B i l) -/ exact hb)
  --> B : ∑ i ∈ range nB_B, (ip (r_B i)) q ^ 2 ≤ e2_B * (ip q) q + a2_B * (dd q) q
  have r1 : ∑ m ∈ range K3_B, ip (r_B m) q^2 = ∑ m ∈ range K3_B, pw_B m/(G_B (nd_B+m)).q*ip (G_B (nd_B+m)).s q^2 := sum_congr rfl fun m h => by
    --> m : ℕ;  h : m ∈ range K3_B
    --> ⊢ (ip (r_B m)) q ^ 2 = pw_B m / (G_B (nd_B + m)).q * (ip (G_B (nd_B + m)).s) q ^ 2
    simp only [r_B,lcl,rl_B,rs_B,rc_B,if_pos (mem_range.1 h),sum_range_one,mul_pow]; rw [sq_sqrt (by unfold pw_B qq; positivity)]; /-> ⊢ pw_B m / qq (ga_B (nd_B + m)) * (ip (g_B (nd_B + m + 0))) q ^ 2 = … -/ rfl
  have r2 : ∑ m ∈ range (5*nr_B), ip (r_B (K3_B+m)) q^2 = ∑ m ∈ range (5*nr_B), ip (f_B (5+m)) q^2 := sum_congr rfl fun m h => by
    --> m : ℕ;  h : m ∈ range (5 * nr_B)  ⊢ (ip (r_B (K3_B + m))) q ^ 2 = (ip (f_B (5 + m))) q ^ 2
    simp [r_B,f_B,lcl,rl_B,rs_B,rc_B,mem_range.1 h]
  have r3 : ∑ m ∈ range n0_B, ip (r_B (K3_B+5*nr_B+m)) q^2 = ∑ m ∈ range n0_B, ip (z_B m) q^2 := sum_congr rfl fun m h => by
    --> m : ℕ;  h : m ∈ range n0_B  ⊢ (ip (r_B (K3_B + 5 * nr_B + m))) q ^ 2 = (ip (z_B m)) q ^ 2
    simp [r_B,z_B,lcl,rl_B,rs_B,rc_B,nB_B,mem_range.1 h,show ¬ K3_B+5*nr_B+m < K3_B by omega]
  rw [nB_B,sum_range_add _ _ n0_B,sum_range_add _ K3_B,r1,r2,r3] at B
  --> B : ∑ m ∈ range K3_B, pw_B m / (G_B (nd_B + m)).q * (ip (G_B (nd_B + m)).s) q ^ 2 + ∑ m ∈ range (5 * nr_B), (ip (f_B (5 + m))) q ^ 2 + ∑ m ∈ range n0_B, (ip (z_B m)) q ^ 2 ≤ e2_B * (ip q) q + a2_B * (dd q) q
  have n : 0 ≤ ∑ l ∈ range 5, sg_B l*ip (f_B l) q^2 := sum_nonneg fun l h => by rw [sg_B,if_pos (mem_range.1 h),cC_B]; /-> l : ℕ;  h : l ∈ range 5  ⊢ 0 ≤ |dC_B l| * (ip (f_B l)) q ^ 2 -/ positivity
  rw [hap_B,Hap_B,nF_B,sum_range_add _ 5]; simp only [← sq, show ∀ l, sg_B (5+l) = -1 by simp [sg_B], neg_one_mul, sum_neg_distrib]; /-> ⊢ … ≤ ka_B * (dd q) q + (ip ((ml V_B) q)) q + (∑ x ∈ range 5, sg_B x * (ip (f_B x)) q ^ 2 + -∑ x ∈ range (5 * nr_B), (ip (f_B (5 + x))) q ^ 2) -/ linarith
lemma low_B (h : Facts) (ψ) (st : (molecule 36 18 (nucs Zc_B P_B)).IsState ψ) : (-230.0960) ≤ (molecule 36 18 (nucs Zc_B P_B)).energy ψ := by
  obtain ⟨-,-,-,-,-,-,-,-,-,-,-,-,-,-,-,-,ha,-,ta,-,-,ok,hg,hc,-,-,hl,-⟩ := id h
  --> ha : ∀ l < nL, ∀ a < 10, gr 0 0 = 0 ∧ Ca_B l a = 0 ∧ Fa_B l a (-1) (gr 0 (ng 0)) ≤ ca_B l a
  --> ok : ∀ m < nd_B, (∑ k ∈ range 5, if gc_B k m = 0 then 0 else 1) = 0 ∨ gam < ga_B m
  --> hg : psd 5 fun k h => (if k = h then cS_B k else 0) - ∑ i ∈ range nd_B, ∑ j ∈ range nd_B, if gc_B k i = 0 ∨ gc_B h j = 0 then 0 else gc_B k i * gc_B h j * mk_B i j ^ 2 * ∑ l ∈ range (nw + 1), wc l * ww_B (ma_B i j) (mx_B i j) (my_B i j) (mz_B i j) (wt l)
  --> hc : ∀ k < 5, ∑ i ∈ range nd_B, ∑ j ∈ range nd_B, FA_B k i * OV_B i j * FA_B k j ≤ 1 ∧ cC_B k ≤ 2 * cJ_B k - cS_B k - 2 * ∑ l ∈ range nr_B, ∑ i ∈ range nd_B, ∑ j ∈ range nd_B, FB_B (k * nr_B + l) i * OV_B i j * FB_B (k * nr_B + l) j
  --> hl : -230.0960 ≤ c0_B - c1_B + 36 * mu_B - 2 * ∑ l ∈ range n0_B, ∑ j ∈ range n0_B, Ec_B l j * XP_B l j + En_B
  have cv : Continuous fun x : Space × Space => vv (‖x.2-x.1‖^2) := vv_c.comp (by fun_prop)
  refine le_trans ?_ (lower Zc_B P_B V_B _ cv (fun a => Zc_B a*(2/√π*√v0)) (fun a => mul_nonneg (Zn_B a) (by positivity)) _ c1_B mu_B nF_B n0_B sg_B f_B x_B
    (mkpw Zc_B Zn_B P_B V_B vv nL nq_B sh sl hq_B hs_B v0 de cc_B v0_p sl_p (fun _ _ => pos_p _) (vv_n h) (vv_p h) fun x => ?_) (fun F a b o => ?_) (fun f => ?_) ψ st)
  --> ⊢ -230.0960 ≤ 36 * cc_B - 630 * de - (∑ a ∈ range 10, ∑ b ∈ range nq_B, ∑ a' ∈ range 10, ∑ b' ∈ range nq_B, hq_B a b * hq_B a' b' * KK (hs_B a b + hs_B a' b') (‖P_B a - P_B a'‖ ^ 2)) / 2 - c1_B + 36 * mu_B - 2 * ∑ l ∈ range n0_B, (ip (x_B l)) (x_B l) + nuclearRepulsion (nucs Zc_B P_B)
  · have e l : ip (x_B l) (x_B l) = ∑ j ∈ range n0_B, Ec_B l j*XP_B l j := (lcr ..).trans (by simp only [eXP_B])
    simp only [e,eEn_B,edR_B]; /-> ⊢ -230.0960 ≤ 36 * cc_B - 630 * de - (∑ x ∈ range 10, ∑ x_1 ∈ range nq_B, ∑ x_2 ∈ range 10, ∑ x_3 ∈ range nq_B, hq_B x x_1 * hq_B x_2 x_3 * KK (hs_B x x_1 + hs_B x_2 x_3) (dR_B ((P_B x).ofLp 0) ((P_B x).ofLp 1) ((P_B x).ofLp 2) x_2)) / 2 - c1_B + 36 * mu_B - 2 * ∑ x ∈ range n0_B, ∑ j ∈ range n0_B, Ec_B x j * XP_B x j + En_B -/ exact hl
  --> x : Space
  --> ⊢ ∃ l < nL, cc_B + V_B x + (∑ i ∈ range 3, ∑ j ∈ range 3, sh i * sh j * KK (sl l i + sl l j) 0) / 2 ≤ ∑ a ∈ range 10, (∑ b ∈ range nq_B, ∑ i ∈ range 3, sh i * hq_B a b * KK (sl l i + hs_B a b) (‖x - P_B a‖ ^ 2) - Zc_B a * KK v0 (‖x - P_B a‖ ^ 2))
  · obtain ⟨l,L,t⟩ := sub (fun m => G_B (nd_B+m)) x ta.1 (tree0 lna_B _ (fun l i => G_B (nd_B+ixa_B l i)) (fun l i => tca_B l (ixa_B l i)) tza_B tya_B cha_B Ta_B (by intros; rw [Ta_B]; rfl) ta.2 x)
    --> l : ℕ;  L : l < nL;  t : 0 ≤ tza_B l + ∑ m ∈ range K2_B, tca_B l m * (G_B (nd_B + m)).s x
    refine ⟨l,L,?_⟩
    --> ⊢ cc_B + V_B x + (∑ i ∈ range 3, ∑ j ∈ range 3, sh i * sh j * KK (sl l i + sl l j) 0) / 2 ≤ ∑ a ∈ range 10, (∑ b ∈ range nq_B, ∑ i ∈ range 3, sh i * hq_B a b * KK (sl l i + hs_B a b) (‖x - P_B a‖ ^ 2) - Zc_B a * KK v0 (‖x - P_B a‖ ^ 2))
    have A := sum_nonneg (s := range 10) fun a o => (((Dec.sum nq_B fun b => .sum 3 fun i => (CM.k (add_pos (sl_p l i) (show 0 < hs_B a b from pos_p _))).d (sh i*hq_B a b)).add ((CM.k v0_p).d (-Zc_B a))).add
      (.sum nJ_B fun j => (CM.e (a := ga_B (nd_B+(a*nJ_B+j))) (pos_p _).le).d (-cl_B l (a*nJ_B+j)))).go (ca_B l a) (ng 0) (gr 0) (ha l L a (mem_range.1 o)) _ (sq_nonneg ‖x-P_B a‖)
    --> A : 0 ≤ ∑ i ∈ range 10, (ca_B l i + (∑ i_1 ∈ range nq_B, ∑ i_2 ∈ range 3, sh i_2 * hq_B i i_1 * KK (sl l i_2 + hs_B i i_1) (‖x - P_B i‖ ^ 2) + -Zc_B i * KK v0 (‖x - P_B i‖ ^ 2) + ∑ i_1 ∈ range nJ_B, -cl_B l (i * nJ_B + i_1) * rexp (-(ga_B (nd_B + (i * nJ_B + i_1)) * ‖x - P_B i‖ ^ 2))))
    have e : ∑ m ∈ range (10*nJ_B), cl_B l m*(G_B (nd_B+m)).s x = ∑ a ∈ range 10, ∑ j ∈ range nJ_B, cl_B l (a*nJ_B+j)*exp (-(ga_B (nd_B+(a*nJ_B+j))*‖x-P_B a‖^2)) := by
      rw [smul']; refine sum_congr rfl fun a p => sum_congr rfl fun j q => ?_
      --> a : ℕ;  p : a ∈ range 10;  j : ℕ;  q : j ∈ range nJ_B
      --> ⊢ cl_B l (a * nJ_B + j) * (G_B (nd_B + (a * nJ_B + j))).s x = …
      rw [mem_range] at p q
      --> p : a < 10;  q : j < nJ_B
      have u : a*nJ_B+j < 10*nJ_B := by nlinarith only [p,q]
      have v : (a*nJ_B+j)/nJ_B = a := Nat.div_eq_of_lt_le (by omega) (by linarith only [q])
      simp [Ga.ap,gf,Ga.P,G_B,gx_B,gy_B,gz_B,u,v,P_B]
    simp only [tca_B,tza_B,sub_mul,neg_mul,sum_sub_distrib,sum_add_distrib,sum_neg_distrib,K2_B,scut',V_B,lca,g_B,e] at A t ⊢; linarith only [A,t]
  --> F : T;  a : F ∈ As Up;  b : F ∈ As Upᶜ;  o : (I F) F = 1
  --> ⊢ ∑ l ∈ range nF_B, sg_B l * N2 (f_B l) F - c1_B ≤ ∑ i ∈ Up, ∑ j ∈ Upᶜ, ∫ (x : X), vv (‖(x i, x j).2 - (x i, x j).1‖ ^ 2) * F x * F x
  · have G := mkGem vv vv_c nd_B (nw+1) G_B gc_B cS_B wc wt (fun s p => ⟨vv_n h s p,vv_w h s p⟩) (fun m p => (ok m p).imp (by simp [sum_eq_zero_iff]) fun q l _ => by
      --> m : ℕ;  p : m < nd_B;  q : gam < ga_B m;  l : ℕ;  x✝ : l < nw + 1  ⊢ 0 < (G_B m).a + wt l
      change 0 < ga_B m+_; unfold wt; split_ifs <;> linarith only [q,wa_n l]) hg
    --> G : Gem (fun x => vv (‖x.2 - x.1‖ ^ 2)) nd_B (fun m => (G_B m).s) gc_B cS_B
    refine le_trans ?_ (gem disjoint_compl_right G cv f_B)
    --> ⊢ … ≤ ∑ k ∈ range 5, (2 * ∑ m ∈ range nd_B, gc_B k m * ((Bf Up Upᶜ (f_B k) F) (G_B m).s) (G_B m).s - cS_B k * ((Bf Up Upᶜ (f_B k) F) (f_B k)) (f_B k))
    refine le_of_eq_of_le ?_ (sum_le_sum fun k p => core disjoint_compl_right a b o nd_B nr_B g_B (gc_B k) (FA_B k) (fun l => FA_B (5+(k*nr_B+l))) (fun l => FB_B (k*nr_B+l)) (cJ_B k) (cS_B k) (cC_B k) (f_B k) rfl
      (by simp only [f_B,lcb,eOV_B]; exact (hc k (mem_range.1 p)).1) (abs_nonneg _) (by simp only [lcb,eOV_B]; /-> k : ℕ;  p : k ∈ range 5  ⊢ cC_B k ≤ 2 * cJ_B k - cS_B k - 2 * ∑ x ∈ range nr_B, ∑ x_1 ∈ range nd_B, ∑ x_2 ∈ range nd_B, FB_B (k * nr_B + x) x_1 * OV_B x_1 x_2 * FB_B (k * nr_B + x) x_2 -/ exact (hc k (mem_range.1 p)).2))
    simp only [eOV_B]; rw [sum_sub_distrib,sum_sub_distrib,nF_B,sum_range_add _ 5,smul']
    refine congrArg₂ _ ?_ rfl
    --> ⊢ ∑ x ∈ range 5, sg_B x * N2 (f_B x) F + ∑ i ∈ range 5, ∑ j ∈ range nr_B, sg_B (5 + (i * nr_B + j)) * N2 (f_B (5 + (i * nr_B + j))) F = ∑ x ∈ range 5, cC_B x * (nn Up (f_B x) F + nn Upᶜ (f_B x) F) - ∑ x ∈ range 5, ∑ l ∈ range nr_B, (nn Up (lc nd_B g_B (FA_B (5 + (x * nr_B + l)))) F + nn Upᶜ (lc nd_B g_B (FA_B (5 + (x * nr_B + l)))) F)
    rw [sum_congr rfl fun l h => by rw [sg_B,if_pos (mem_range.1 h)]]
    --> ⊢ ∑ l ∈ range 5, cC_B l * N2 (f_B l) F + … = …
    simp only [show ∀ l, sg_B (5+l) = -1 by simp [sg_B], neg_one_mul, sum_neg_distrib, N2, f_B, sub_eq_add_neg]
  --> f : S
  --> ⊢ mu_B * (ip f) f ≤ (1 / 2 - 4 * ∑ a ∈ range 10, Zc_B a * (2 / √π * √v0)) * (dd f) f + (ip ((ml V_B) f)) f + ∑ l ∈ range nF_B, sg_B l * ((ip (f_B l)) f * (ip (f_B l)) f) + ∑ l ∈ range n0_B, (ip (x_B l)) f * (ip (x_B l)) f
  · simpa only [hap_B,Hap_B,sq,ka_B] using one_B h f
lemma fin_B (h : Facts) : (-230.0960) ≤ (molecule 36 18 geometryB).groundEnergy ∧ (molecule 36 18 geometryB).groundEnergy < (-212.2791) := by
  obtain ⟨-,-,-,-,-,-,-,-,-,-,-,-,-,-,-,-,-,-,-,-,-,-,-,-,-,-,-,hn,hu,-⟩ := id h
  --> hn : ∀ i < 18, 0 < hN_B i
  --> hu : ∑ a ∈ range nh_B, ∑ b ∈ range nh_B, hD_B a b * TT_B (np_B + a) (np_B + b) - 2 * ∑ a ∈ range nh_B, ∑ b ∈ range nh_B, hD_B a b * ∑ c ∈ range 10, Zc_B c * (hk_B a b * (qq (ha_B a b) * KK (hi_B a b) (dR_B (hx_B a b) (hy_B a b) (hz_B a b) c))) + (∑ a ∈ range nh_B, ∑ c ∈ range (a + 1), w2 a c * hE_B a c) / 2 + En_B < -212.2791
  let L := lc nh_B fun a => g_B (np_B+a)
  have e c i : ip (L c) (L (hc_B i)) = ∑ b ∈ range nh_B, c b*HS_B i b := by simp only [L,lcl]; /-> ⊢ ∑ m ∈ range nh_B, c m * (ip (g_B (np_B + m))) (lc nh_B (fun a => g_B (np_B + a)) (hc_B i)) = ∑ b ∈ range nh_B, c b * HS_B i b -/ simp only [lcr,eOV_B,HS_B]
  rw [geo_B]
  --> ⊢ -230.0960 ≤ (molecule 36 18 (nucs Zc_B P_B)).groundEnergy ∧ (molecule 36 18 (nucs Zc_B P_B)).groundEnergy < -212.2791
  refine hf Zc_B P_B _ _ (low_B h) nh_B (fun a => G_B (np_B+a)) hC_B hD_B (fun _ _ => rfl) (gs 18 (fun i => L (hc_B i)) (fun i => L (hC_B i)) hN_B (fun i _ => by simp only [e,hN_B]) hn fun i _ => ?_) (by simp only [eEn_B,edR_B]; exact hu)
  --> i : ℕ;  x✝ : i < 18
  --> ⊢ L (hC_B i) = (√(hN_B i))⁻¹ • (L (hc_B i) - ∑ j ∈ range i, (ip (L (hC_B j))) (L (hc_B i)) • L (hC_B j))
  have k a : hC_B i a = (√(hN_B i))⁻¹*(hc_B i a-∑ j ∈ range i, ip (L (hC_B j)) (L (hc_B i))*hC_B j a) := by rw [hC_B]; /-> ⊢ (hc_B i a - ∑ j ∈ range i, (∑ b ∈ range nh_B, hC_B j b * HS_B i b) * hC_B j a) / √(∑ b ∈ range nh_B, hc_B i b * HS_B i b - ∑ j ∈ range i, (∑ b ∈ range nh_B, hC_B j b * HS_B i b) ^ 2) = … -/ simp only [e,hN_B,div_eq_inv_mul]
  have K (r : ℝ) (t : ℕ → ℝ) : L (fun a => r*(hc_B i a-∑ j ∈ range i, t j*hC_B j a)) = r • (L (hc_B i)-∑ j ∈ range i, t j • L (hC_B j)) := by
    simp only [L,lc,mul_smul,sub_smul,sum_smul,← smul_sum,sum_sub_distrib]; rw [sum_comm]; /-> ⊢ r • (∑ x ∈ range nh_B, hc_B i x • g_B (np_B + x) - ∑ y ∈ range i, ∑ x ∈ range nh_B, t y • hC_B y x • g_B (np_B + x)) = r • (∑ m ∈ range nh_B, hc_B i m • g_B (np_B + m) - ∑ x ∈ range i, t x • ∑ m ∈ range nh_B, hC_B x m • g_B (np_B + m)) -/ simp only [smul_sum]
  exact (congrArg L (funext k)).trans (K _ _)
end Z
theorem main : Facts → Claim (-17.9007) ∧ ¬Claim (17.8252) := by
  intro h
  --> h : Facts
  obtain ⟨a,b⟩ := Z.fin_A h
  --> a : -230.1798 ≤ (molecule 36 18 geometryA).groundEnergy
  --> b : (molecule 36 18 geometryA).groundEnergy < -212.2708
  obtain ⟨c,d⟩ := Z.fin_B h
  --> c : -230.0960 ≤ (molecule 36 18 geometryB).groundEnergy
  --> d : (molecule 36 18 geometryB).groundEnergy < -212.2791
  unfold Claim quantity
  --> ⊢ -17.9007 ≤ (molecule 36 18 geometryA).groundEnergy - (molecule 36 18 geometryB).groundEnergy ∧ ¬17.8252 ≤ (molecule 36 18 geometryA).groundEnergy - (molecule 36 18 geometryB).groundEnergy
  constructor
  --> ⊢ -17.9007 ≤ (molecule 36 18 geometryA).groundEnergy - (molecule 36 18 geometryB).groundEnergy
  · linarith
  --> ⊢ ¬17.8252 ≤ (molecule 36 18 geometryA).groundEnergy - (molecule 36 18 geometryB).groundEnergy
  · intro e; /-> e : 17.8252 ≤ (molecule 36 18 geometryA).groundEnergy - (molecule 36 18 geometryB).groundEnergy  ⊢ False -/ linarith
```
